# The quantum Fermi–Pasta–Ulam–Tsingou chain: bounds proved in Lean

## Problem

I want a rigorous lower bound on the zero-point energy per atom of the quantum Fermi–Pasta–Ulam–Tsingou chain, the standard model of a crystal whose sound waves interact. There are N distinguishable atoms on a ring, each with one displacement xᵢ, and with ħ and the mass equal to 1 the Hamiltonian is H = Σᵢ [pᵢ²/2 + V(xᵢ₊₁ − xᵢ)], where V(r) = r²/2 + αr³/3 + βr⁴/4, α = 2 and β = 4. The indices are cyclic, so the chain's length is fixed. Nothing pins the atoms, so the phonons have no gap. I want the limit of large N. The known value, from my own diffusion Monte Carlo calculation, is 1.0796.

Please use a bootstrap of the moments of the displacements and momenta, including moments beyond the second, and give me the tightest bound that you can get from it.

## Result

The exact value is between 1.079586443127 and 1.079587355391. The bounds differ by 8.5e-7 of the upper one. The known value quoted above is only approximate. The proof may go beyond the method asked for, which alone could give a much weaker bound.

## The claim in Lean 4

```lean
import Mathlib

open MeasureTheory

/-- The springs' cubic anharmonicity. -/
noncomputable def cubic : ℝ := 2

/-- The springs' quartic anharmonicity. -/
noncomputable def quartic : ℝ := 4

/-- The energy of a spring that is stretched by `r`. -/
noncomputable def spring (r : ℝ) : ℝ := r ^ 2 / 2 + cubic * r ^ 3 / 3 + quartic * r ^ 4 / 4

/-- The energy of the springs in a ring of atoms that are displaced by `x`. The atom after `i` is
`finRotate N i`. -/
noncomputable def potential {N : ℕ} (x : Fin N → ℝ) : ℝ :=
  ∑ i, spring (x (finRotate N i) - x i)

/-- `ψ` is a normalised state of `N` distinguishable atoms. -/
def IsState (N : ℕ) (ψ : (Fin N → ℝ) → ℝ) : Prop :=
  ContDiff ℝ (⊤ : ℕ∞) ψ ∧ HasCompactSupport ψ ∧ ∫ x, ψ x ^ 2 = 1

noncomputable def kinetic {N : ℕ} (ψ : (Fin N → ℝ) → ℝ) : ℝ :=
  1 / 2 * ∫ x, ∑ i, fderiv ℝ ψ x (Pi.single i 1) ^ 2

/-- At every large enough size, every state's energy per atom is at least `bound`. -/
def Claim (bound : ℝ) : Prop :=
  ∀ᶠ n : ℕ in Filter.atTop, ∀ ψ, IsState n ψ →
    n * bound ≤ kinetic ψ + ∫ x, potential x * ψ x ^ 2
```

## Numerical facts

These assertions were checked in ball arithmetic. The proof assumes them, as the proposition `Facts` about exact real numbers, with their definitions in the namespace `Numerics`. A body of `...` stands for an array in the certificate.

```python
# Written by solver/run.sh. See solver/README.md.
bits = 320
alpha = real(2)
beta = real(4)
lower = real(1.079586443127)
upper = real(1.079587355391)

# ---------------------------------------------------------------- The lower bound
# Letter 2i is i times the momentum of atom i, and letter 2i + 1 is the stretch of the spring after it.
# A monomial is a multiset of letters, and stands for their Weyl-ordered product. All of this part is exact.

def sizes(i: Nat) -> Nat: ...
def force(i: Nat) -> Real: ...

sites = sizes(0)
reach = sizes(1)
blocks = sizes(2)
rows = sizes(3)      # The size of the largest block.
lefts = sizes(4)     # Monomials below this number can be left factors,
rights = sizes(5)    # and those below this one right factors.
moments = sizes(6)   # The moments come after them.
links = sizes(7)
limbs = sizes(8)
fixes = sizes(9)
slack = force(0)

# The derivatives of the spring's energy plus pressure times stretch.
def w(n: Nat) -> Real:
    return force(1) if n == 1 else force(2) if n == 2 else 2 * force(3) if n == 3 else 6 * force(4) if n == 4 else 0

assert 0 < slack and 0 < force(4) and force(4) <= beta and force(2) <= 1 and 2 * (alpha - force(3)) ** 2 <= 9 * (1 - force(2)) * (beta - force(4))

def degree(a: Nat) -> Nat: ...
def spelling(a: Nat, n: Nat) -> Nat: ...

def letter(a: Nat, n: Nat) -> Nat:
    return max(1, min(spelling(a, n), 2 * sites - 2))

@table(rights + moments, 2 * sites + 1)
def power(a: Nat, j: Nat) -> Nat:
    return sum(1 if letter(a, n) == j else 0 for n in range(degree(a)))

@table(rights)
def momenta(a: Nat) -> Nat:
    return sum(0 if letter(a, n) % 2 == 1 else 1 for n in range(degree(a)))

# Zero only if monomial i, moved by c sites or reflected about letter c, is the product of s and v.
def misfit(i: Nat, c: Nat, flip: Nat, s: Nat, v: Nat) -> Nat:
    return sum(
        0 if (flip == 0 or letter(i, n) <= 2 * c) and power(i, letter(i, n))
        <= power(s, letter(i, n) + 2 * c if flip == 0 else 2 * c - letter(i, n))
        + power(v, letter(i, n) + 2 * c if flip == 0 else 2 * c - letter(i, n)) else 1
        for n in range(degree(i))) if degree(i) == degree(s) + degree(v) else 1

# Zero only if t is v with n more letters j, k fewer j - 1 and l fewer j + 1.
def unlike(t: Nat, v: Nat, j: Nat, n: Nat, k: Nat, l: Nat) -> Nat:
    return sum(
        0 if power(t, x) == (n if j == x else 0) + (power(v, x) - (k if j - 1 == x else 0) - (l if j + 1 == x else 0)) else 1
        for x in range(2 * sites)) if t < rights else 1

# Searches. The proof knows nothing about them, because their results are checked.
def salt(j: Nat) -> Nat: ...
def by_hash(i: Nat) -> Nat: ...

def hashed(a: Nat, up: Nat, down: Nat) -> Nat:
    return sum(salt(letter(a, n) + up - down) for n in range(degree(a)))

@table(rights + moments)
def sorted_hash(i: Nat) -> Nat:
    return hashed(by_hash(i), 0, 0)

def find(h: Nat, lo: Nat, n: Nat) -> Nat:
    return by_hash(lo) if n <= 1 else find(h, lo + n // 2, n - n // 2) if sorted_hash(lo + n // 2) <= h else find(h, lo, n // 2)

def edit(v: Nat, j: Nat, n: Nat, k: Nat, l: Nat) -> Nat:
    return find(hashed(v, 0, 0) + n * salt(j) - k * salt(j - 1) - l * salt(j + 1), 0, rights)

def move(v: Nat, c: Nat) -> Nat:
    return find(hashed(v, 2 * c, 0), 0, rights)

def guess(s: Nat, v: Nat) -> Nat:
    first = min(letter(s, 0) if degree(s) > 0 else 2 * sites, letter(v, 0) if degree(v) > 0 else 2 * sites) // 2
    last = (max(letter(s, degree(s) - 1), letter(v, degree(v) - 1)) + 1) // 2
    h = hashed(s, 2, 2 * first) + hashed(v, 2, 2 * first)
    i = find(h, rights, moments)
    return (i - rights) * 1024 + 2 * (first - 1) if hashed(i, 0, 0) == h else (find(
        sum(salt(2 * last + 2 - letter(s, n)) for n in range(degree(s))) + sum(salt(2 * last + 2 - letter(v, n)) for n in range(degree(v))),
        rights, moments) - rights) * 1024 + 2 * (last + 1) + 1

@table(rights, 2 * sites + 1)
def drop(v: Nat, j: Nat) -> Nat:
    return edit(v, j + 1, 0, 1, 0)

assert all(power(v, j) == 0 or unlike(drop(v, j), v, j + 1, 0, 1, 0) == 0 for v in range(rights) for j in range(2 * sites))

def confirm(g: Nat, s: Nat, v: Nat) -> Nat:
    return g // 1024 if g // 1024 < moments and misfit(rights + g // 1024, g % 1024 // 2, g % 2, s, v) == 0 else moments + 1

# The number of the moment that is the product of s and v. It is `moments` if time reversal makes that moment zero.
@table(lefts, rights)
def product(s: Nat, v: Nat) -> Nat:
    return moments if (momenta(s) + momenta(v)) % 2 == 1 else confirm(guess(s, v), s, v)

# The blocks. Kind 0 is plain positivity, kind 1 is Hilbert's inequality, and kind 2 says that the state is a ground state.
def kind(k: Nat) -> Nat: ...
def size(k: Nat) -> Nat: ...
def basis(k: Nat, a: Nat) -> Nat: ...
def label(k: Nat, a: Nat) -> Nat: ...
def constant(k: Nat) -> Real: ...
def push(k: Nat, j: Nat) -> Real: ...

# The Gram matrices are whole numbers, and the proof doesn't depend on how they are unpacked. They are stored by reflection sector, with a sparse correction.
def sector(k: Nat, a: Nat, s: Nat) -> Nat: ...
def sector_sign(k: Nat, a: Nat, s: Nat) -> Real: ...
def sector_start(k: Nat, s: Nat) -> Nat: ...
def digits(i: Nat, e: Nat) -> Nat: ...
def fix_place(i: Nat) -> Nat: ...
def fix_limb(i: Nat, j: Nat) -> Nat: ...

@table(fixes)
def fix(i: Nat) -> Real:
    return (1 - 2 * real(fix_limb(i, 0))) * sum(fix_limb(i, j + 1) * real(2) ** (32 * j) for j in range(limbs))

def find_fix(place: Nat, lo: Nat, n: Nat) -> Real:
    return (fix(lo) if fix_place(lo) == place else 0) if n <= 1 else find_fix(place, lo + n // 2, n - n // 2) if fix_place(lo + n // 2) <= place else find_fix(place, lo, n // 2)

def unzigzag(n: Nat) -> Real:
    return real(n // 2) if n % 2 == 0 else -real(n // 2 + 1)

def factor_digits(i: Nat, e: Nat) -> Nat: ...
def factor_start(k: Nat, s: Nat) -> Nat: ...
def factor_rank(k: Nat, s: Nat) -> Nat: ...

@table(sizes(10))
def factor(e: Nat) -> Nat:
    return sum(factor_digits(i, e) * 256 ** i for i in range(4))

def factor_product(x: Nat, y: Nat, n: Nat, sign: Nat) -> Nat:
    return sum((factor(x + i) + factor(y + i) + sign) % 2 * ((factor(x + i) + 1) // 2) * ((factor(y + i) + 1) // 2) for i in range(n))

# To save space, a matrix is a low-rank part plus the rest.
def stored(k: Nat, s: Nat, a: Nat, b: Nat) -> Real:
    x = factor_start(k, s) + a * factor_rank(k, s)
    y = factor_start(k, s) + b * factor_rank(k, s)
    return unzigzag(sum(digits(i, sector_start(k, s) + max(a, b) * (max(a, b) + 1) // 2 + min(a, b)) * 256 ** i for i in range(8))) + factor_product(x, y, factor_rank(k, s), 1) - factor_product(x, y, factor_rank(k, s), 0)

def correction(k: Nat, a: Nat, b: Nat) -> Real:
    return find_fix(2 + (k * rows + a) * rows + b, 0, fixes)

# In the plain ground-state block, the antisymmetric part holds the multipliers of the equations of motion.
@table(blocks, rows, rows)
def gram(k: Nat, a: Nat, b: Nat) -> Real:
    return fix(0) * sum(sector_sign(k, a, s) * sector_sign(k, b, s) * stored(k, s, sector(k, a, s), sector(k, b, s)) for s in range(2)) + correction(k, a, b) + (
        0 if a == b else correction(k, b, a) if a < b else -correction(k, b, a)) if a < size(k) and b < size(k) else 0

unit = fix(1)

assert 2 <= sites and degree(0) == 0 and 0 < unit
assert all(move(basis(k, a), c) < rights and misfit(basis(k, a), c, 0, 0, move(basis(k, a), c)) == 0 if c == reach or (kind(k) == 1 and label(k, a) % 2 == 1) else 0 == 0
           for k in range(blocks) for a in range(size(k)) for c in range(2 * reach + 1))
assert all(psd(size(k), lambda a, b: gram(k, a, b)) for k in range(blocks))
assert all(kind(k) != 0 or (0 <= constant(k) and all(label(k, a) == 0 for a in range(size(k)))) for k in range(blocks))
assert all(kind(k) != 1 or (0 <= push(k, 0) and pi * push(k, 0) < 4 * constant(k) and all(
    momenta(basis(k, a)) % 2 == label(k, a) % 2 and all(letter(basis(k, a), n) <= 2 * reach + 1 for n in range(degree(basis(k, a))))
    and all(gram(k, a, b) == gram(k, b, a) for b in range(size(k))) for a in range(size(k)))) for k in range(blocks))
assert all(kind(k) < 2 or slack + sum(
    sum(w(m) * push(k, j) ** m / factorial(m) for m in range(5)) if j % 2 == 1 else push(k, j) ** 2 / 2
    for j in range(2 * sites)) <= constant(k) for k in range(blocks))

# An entry of block k with labels p and q multiplies a left monomial by a sum of right monomials. These are its coefficients.
@table(blocks, 2, 2, 2 * reach + 1)
def plain(k: Nat, p: Nat, q: Nat, c: Nat) -> Real:
    return (constant(k) if c == reach else 0) if p == q else push(k, 0) / (2 * (real(c) - reach) + 1) if kind(k) == 1 and p == 0 else 0

def energy(j: Nat, n: Nat) -> Real:
    return w(n) if j % 2 == 1 else -1 if n == 2 else 0

def before(k: Nat, p: Nat, q: Nat, j: Nat, n: Nat) -> Real:
    return (sum(w(n + m) * push(k, j) ** m / factorial(m) for m in range(5 - n)) if j % 2 == 1 and n != 0 else energy(j, n)) if p == q else (real(q) - p) * (push(k, j) if j % 2 == 0 and n == 1 else 0)

def after(p: Nat, q: Nat, j: Nat, n: Nat) -> Real:
    return energy(j, n) if p == q else 0

def ways(v: Nat, j: Nat, n: Nat, x: Nat, y: Nat) -> Nat:
    return prod(power(v, j - 1) - i for i in range(x)) * prod(power(v, j + 1) - i for i in range(y)) if n + x + y < 5 else 0

def term(k: Nat, p: Nat, q: Nat, v: Nat, j: Nat, n: Nat, x: Nat, y: Nat) -> Real:
    return ways(v, j, n, x, y) * (before(k, p, q, j, n + x + y) * (-1) ** y - after(p, q, j, n + x + y) * (-1) ** x) / (factorial(n) * factorial(x) * factorial(y) * real(2) ** (x + y))

def expansion(k: Nat, p: Nat, b: Nat, u: Nat, v: Nat) -> Real:
    return sum(plain(k, p, label(k, b) % 2, c) if plain(k, p, label(k, b) % 2, c) != 0 and move(basis(k, b), c) == v else 0 for c in range(2 * reach + 1)) + (
        0 if kind(k) < 2 else sum(term(k, p, label(k, b) % 2, u, j, n, x, y) if ways(u, j, n, x, y) != 0 and edit(u, j, n, x, y) == v else 0
                                  for j in range(2 * sites) for n in range(5) for x in range(5) for y in range(5)))

@table(blocks, rows)
def placed(k: Nat, a: Nat) -> Nat:
    return move(basis(k, a), reach)

# For each block, label and right monomial, the links list the columns in whose expansion it occurs.
def link_start(k: Nat, p: Nat, v: Nat) -> Nat: ...
def link_count(k: Nat, p: Nat, v: Nat) -> Nat: ...
def link(e: Nat, i: Nat) -> Nat: ...

assert all(link(link_start(k, p, v) + s, 0) == k and link(link_start(k, p, v) + s, 1) == p and link(link_start(k, p, v) + s, 2) == v
           and link(link_start(k, p, v) + s, 3) < size(k) and (s == 0 or link(link_start(k, p, v) + (s - 1), 3) < link(link_start(k, p, v) + s, 3))
           for k in range(blocks) for p in range(2) for v in range(rights) for s in range(link_count(k, p, v)))

def linked(k: Nat, p: Nat, v: Nat, b: Nat) -> Nat:
    return sum(1 if link(link_start(k, p, v) + s, 3) == b else 0 for s in range(link_count(k, p, v)))

def labels(k: Nat) -> Nat: ...

assert all(labels(k) <= 2 and all(label(k, a) % 2 < labels(k) for a in range(size(k))) for k in range(blocks))
assert all(b >= size(k) or (
    all(plain(k, p, label(k, b) % 2, c) == 0 or linked(k, p, move(basis(k, b), c), b) != 0 for c in range(2 * reach + 1)) and (kind(k) < 2 or all(
        ways(placed(k, b), j, n, x, y) == 0 or term(k, p, label(k, b) % 2, placed(k, b), j, n, x, y) == 0
        or (unlike(edit(placed(k, b), j, n, x, y), placed(k, b), j, n, x, y) == 0 and linked(k, p, edit(placed(k, b), j, n, x, y), b) != 0)
        for j in range(2 * sites) for n in range(5) for x in range(5) for y in range(5))))
    for b in range(rows) for k in range(blocks) for p in range(labels(k)))

@table(links)
def link_value(e: Nat) -> Real:
    return expansion(link(e, 0), link(e, 1), link(e, 3), placed(link(e, 0), link(e, 3)), link(e, 2))

# The certificate is the sum of weight(k, a, v) times the adjoint of row a of block k, times the monomial v.
def terms(k: Nat, a: Nat, v: Nat) -> Nat:
    return link_count(k, label(k, a) % 2, v) if a < size(k) else 0

def weight(k: Nat, a: Nat, v: Nat) -> Real:
    return sum(gram(k, a, link(link_start(k, label(k, a) % 2, v) + s, 3)) * link_value(link_start(k, label(k, a) % 2, v) + s) for s in range(terms(k, a, v)))

# The coefficient of moment i in a Moyal product. Each of the first n letters of u stays, or contracts with a neighbour in v.
def share(n: Nat, u: Nat, s: Nat, v: Nat, i: Nat, sign: Nat) -> Nat:
    return (1 if product(s, v) == i and sign == 0 else 0) if n == 0 else 2 * share(n - 1, u, s, v, i, sign) + (
        0 if power(v, letter(u, n - 1) - 1) == 0 else power(v, letter(u, n - 1) - 1) * share(n - 1, u, drop(s, letter(u, n - 1)), drop(v, letter(u, n - 1) - 1), i, sign)) + (
        0 if power(v, letter(u, n - 1) + 1) == 0 else power(v, letter(u, n - 1) + 1) * share(n - 1, u, drop(s, letter(u, n - 1)), drop(v, letter(u, n - 1) + 1), i, 1 - sign))

# More searches: for each moment, the sorted list of the products that contain it.
products = blocks * rows * rights

def next_leaf(n: Nat, u: Nat, s: Nat, v: Nat, lo: Nat) -> Nat:
    return (product(s, v) if lo <= product(s, v) else moments) if n == 0 else min(next_leaf(n - 1, u, s, v, lo), min(
        moments if power(v, letter(u, n - 1) - 1) == 0 else next_leaf(n - 1, u, drop(s, letter(u, n - 1)), drop(v, letter(u, n - 1) - 1), lo),
        moments if power(v, letter(u, n - 1) + 1) == 0 else next_leaf(n - 1, u, drop(s, letter(u, n - 1)), drop(v, letter(u, n - 1) + 1), lo)))

def next_moment(p: Nat, lo: Nat) -> Nat:
    u = placed(p // rights // rows, p // rights % rows)
    return next_leaf(degree(u), u, u, p % rights, lo)

def count_moments(fuel: Nat, p: Nat, i: Nat) -> Nat:
    return 0 if fuel == 0 else 0 if i >= moments else 1 + count_moments(fuel - 1, p, next_moment(p, i + 1))

def spread(p: Nat) -> Nat:
    return 0 if p >= products or terms(p // rights // rows, p // rights % rows, p % rights) == 0 else count_moments(moments, p, next_moment(p, 0))

@table(products // 4 + 1)
def four_fans(c: Nat) -> Nat:
    return spread(4 * c) + 65536 * (spread(4 * c + 1) + 65536 * (spread(4 * c + 2) + 65536 * spread(4 * c + 3)))

def fan(p: Nat) -> Nat:
    f = four_fans(p // 4)
    return (f if p % 4 == 0 else f // 65536 if p % 4 == 1 else f // 65536 // 65536 if p % 4 == 2 else f // 65536 // 65536 // 65536) % 65536

@table(products // 16 + 1)
def fan_sum(c: Nat) -> Nat:
    return 0 if c == 0 else fan_sum(c - 1) + sum(fan(16 * (c - 1) + 4 * i + j) for i in range(4) for j in range(4))

entries = sum(fan(p) for p in range(products))

def nth_moment(t: Nat, p: Nat) -> Nat:
    return next_moment(p, 0 if t == 0 else nth_moment(t - 1, p) + 1)

def scan(fuel: Nat, t: Nat, p: Nat) -> Nat:
    return 0 if fuel == 0 else nth_moment(t, p) * products + p if t < fan(p) else scan(fuel - 1, t - fan(p), p + 1)

def unsorted(t: Nat, lo: Nat, n: Nat) -> Nat:
    return scan(16, t - fan_sum(lo), 16 * lo) if n <= 1 else unsorted(t, lo + n // 2, n - n // 2) if fan_sum(lo + n // 2) <= t else unsorted(t, lo, n // 2)

@table(entries)
def pass0(t: Nat) -> Nat:
    return unsorted(t, 0, products // 16 + 1)

# A merge sort, with runs of length 8^n.
def run(n: Nat) -> Nat: ...

def above0(key: Nat, lo: Nat, n: Nat, best: Nat) -> Nat:
    return best if n == 0 else above0(key, lo + n // 2 + 1, n - n // 2 - 1, best) if pass0(lo + n // 2) < key else above0(key, lo, n // 2, min(best, pass0(lo + n // 2)))

def among0(key: Nat, lo: Nat, runs: Nat, best: Nat) -> Nat:
    return best if runs == 0 else among0(key, lo + run(0), runs - 1, above0(key, lo, min(run(0), entries - lo), best))

@table(entries)
def pass1(t: Nat) -> Nat:
    return among0(0 if t == 0 else 0 if t % run(0 + 1) == 0 else pass1(t - 1) + 1, t - t % run(0 + 1), 8, moments * products)

# Left out here: 76 repetitive lines, which define above1, among1, pass2, above2, among2, pass3, above3, among3, pass4, above4, among4, pass5 and more.

@table(entries)
def ordered(t: Nat) -> Nat:
    return among8(0 if t == 0 else 0 if t % run(8 + 1) == 0 else ordered(t - 1) + 1, t - t % run(8 + 1), 8, moments * products)

def rank(key: Nat, lo: Nat, n: Nat) -> Nat:
    return lo if n == 0 else rank(key, lo + n // 2 + 1, n - n // 2 - 1) if ordered(lo + n // 2) < key else rank(key, lo, n // 2)

@table(moments + 1)
def list_start(i: Nat) -> Nat:
    return rank(i * products, 0, entries)

def list_count(i: Nat) -> Nat:
    return list_start(i + 1) - list_start(i)

def listed(i: Nat, s: Nat) -> Nat:
    return ordered(list_start(i) + s) % products

def list_place(i: Nat, p: Nat) -> Nat:
    return rank(i * products + p, list_start(i), list_count(i)) - list_start(i)

# The lists have no repeats and miss nothing.
def absent(i: Nat, p: Nat, s: Nat) -> Nat:
    return 0 if i < moments and s < list_count(i) and listed(i, s) == p else 1

def missed(n: Nat, u: Nat, s: Nat, v: Nat, p: Nat) -> Nat:
    return (0 if product(s, v) == moments else absent(product(s, v), p, list_place(product(s, v), p))) if n == 0 else missed(n - 1, u, s, v, p) + (
        0 if power(v, letter(u, n - 1) - 1) == 0 else missed(n - 1, u, drop(s, letter(u, n - 1)), drop(v, letter(u, n - 1) - 1), p)) + (
        0 if power(v, letter(u, n - 1) + 1) == 0 else missed(n - 1, u, drop(s, letter(u, n - 1)), drop(v, letter(u, n - 1) + 1), p))

assert all(size(k) <= rows for k in range(blocks))
assert all(listed(i, s) < products and (s == 0 or listed(i, s - 1) < listed(i, s)) for i in range(moments) for s in range(list_count(i)))
assert all(terms(k, a, v) == 0 or missed(degree(placed(k, a)), placed(k, a), placed(k, a), v, (k * rows + a) * rights + v) == 0
           for a in range(rows) for k in range(blocks) for v in range(rights))

def signed_share(u: Nat, v: Nat, i: Nat) -> Real:
    return (real(share(degree(u), u, u, v, i, momenta(u) % 2)) - share(degree(u), u, u, v, i, 1 - momenta(u) % 2)) / 2 ** degree(u)

def piece(i: Nat, p: Nat) -> Real:
    return weight(p // rights // rows, p // rights % rows, p % rights) * signed_share(placed(p // rights // rows, p // rights % rows), p % rights, i)

@table(moments)
def total(i: Nat) -> Real:
    return sum(piece(i, listed(i, s)) for s in range(list_count(i)))

# The certificate is exactly unit times (energy density - a constant). Moments 0 to 4 are powers of a stretch, and 5 is -p^2.
assert 6 <= moments and all(degree(rights + i) == (i if i < 5 else 2) and all(letter(rights + i, n) == (3 if i < 5 else 2) for n in range(degree(rights + i))) for i in range(6))
assert all(i == 0 or total(i) == (unit * w(i) / factorial(i) if i < 5 else -unit / 2 if i == 5 else 0) for i in range(moments))
assert lower <= show(-total(0) / unit)

# ---------------------------------------------------------------- The upper bound
# A matrix product state over the Hermite functions of each displacement x = width (a + a*).

def mps_sizes(i: Nat) -> Nat: ...
def width() -> Real: ...
def mps_digits(i: Nat, s: Nat, a: Nat, b: Nat) -> Nat: ...
def mps_step(b: Nat) -> Real: ...
def boundary_packed(e: Nat) -> Real: ...

levels = mps_sizes(0)
bond = mps_sizes(1)

def boundary(a: Nat, b: Nat) -> Real:
    return boundary_packed(max(a, b) * (max(a, b) + 1) // 2 + min(a, b))

@table(bond, levels, bond)
def rough(b: Nat, s: Nat, a: Nat) -> Real:
    return mps_step(b) * unzigzag(sum(mps_digits(i, s, a, b) * 256 ** i for i in range(4)))

@table(bond, bond)
def overlap(b: Nat, c: Nat) -> Real:
    return sum(rough(b, s, a) * rough(c, s, a) for s in range(levels) for a in range(bond)) if c <= b else 0

# Cholesky's factorisation makes the tensor an exact isometry.
@table(bond, bond)
def chol(i: Nat, j: Nat) -> Real:
    return (overlap(i, j) - sum(chol(i, k) * chol(j, k) for k in range(j))) / chol(j, j) if j < i else sqrt(overlap(i, j) - sum(chol(i, k) * chol(i, k) for k in range(j))) if j == i else 0

assert 0 < bond and 0 < width() and all(0 < chol(i, i) for i in range(bond))

@table(bond, bond)
def inverse(b: Nat, c: Nat) -> Real:
    return ((real(1) if b == c else 0) - sum(chol(b, k) * inverse(k, c) for k in range(b))) / chol(b, b)

@table(levels, bond, bond)
def solved(s: Nat, a: Nat, b: Nat) -> Real:
    return sum(rough(k, s, a) * inverse(b, k) for k in range(bond))

@table(bond, levels, bond)
def tensor(b: Nat, s: Nat, a: Nat) -> Real:
    return solved(s, a, b)

# The matrix of (p a* + q a)^k.
def ladder(p: Real, q: Real, k: Nat, s: Nat, t: Nat) -> Real:
    return (real(1) if s == t else 0) if k == 0 else p * sqrt(real(t) + 1) * ladder(p, q, k - 1, s, t + 1) + q * sqrt(t) * ladder(p, q, k - 1, s, t - 1)

@table(5, levels, levels)
def position(k: Nat, s: Nat, t: Nat) -> Real:
    return ladder(width(), width(), k, s, t)

@table(levels, levels)
def own(s: Nat, t: Nat) -> Real:
    return -1 / 2 * ladder(-1 / (2 * width()), 1 / (2 * width()), 2, s, t) + 1 / 2 * position(2, s, t) + alpha / 3 * position(3, s, t) + beta / 4 * position(4, s, t)

# The coefficient of y^(k + 1) x^l in V(x - y), apart from that of y^4.
def coupling(k: Nat, l: Nat) -> Real:
    return (real(1) if l == 0 else 0) if k == 3 else (-1) ** (k + 1) * choose(k + 1 + l, l) * (1 / 2 if k + l == 1 else alpha / 3 if k + l == 2 else beta / 4 if k + l == 3 else 0)

@table(4, levels, levels)
def site(k: Nat, s: Nat, t: Nat) -> Real:
    return sum(coupling(k, l) * position(l, s, t) for l in range(4))

@table(4, bond, levels, bond)
def displaced(k: Nat, c: Nat, s: Nat, a: Nat) -> Real:
    return sum(position(k + 1, s, t) * tensor(c, t, a) for t in range(levels))

@table(4, bond, bond)
def edge(k: Nat, b: Nat, c: Nat) -> Real:
    return sum(tensor(b, s, a) * displaced(k, c, s, a) for s in range(levels) for a in range(bond))

@table(4, bond, bond)
def past(k: Nat, a: Nat, b: Nat) -> Real:
    return boundary(a, b) + beta / 4 * edge(k, a, b) if k == 3 else edge(k, a, b)

@table(bond, 4, levels, bond)
def carried(c: Nat, k: Nat, t: Nat, a: Nat) -> Real:
    return sum(past(k, a, b) * tensor(c, t, b) for b in range(bond))

@table(bond, levels, bond)
def applied(c: Nat, s: Nat, a: Nat) -> Real:
    return sum(own(s, t) * tensor(c, t, a) for t in range(levels)) + sum(site(k, s, t) * carried(c, k, t, a) for k in range(4) for t in range(levels))

@table(bond, bond)
def grown(b: Nat, c: Nat) -> Real:
    return sum(tensor(b, s, a) * applied(c, s, a) for s in range(levels) for a in range(bond))

# So one more atom adds at most `gain` to the energy.
def gain() -> Real: ...

assert psd(bond, lambda b, c: boundary(b, c) + (gain() if b == c else 0) - grown(b, c))
assert show(gain()) < upper
```

The certificate's arrays, by value or by size: basis: 9 × 2036; label: 9 × 2036; sector: 9 × 2036 × 2; sector_sign: 9 × 2036 × 2; sector_start: 9 × 2; factor_start: 9 × 2; factor_rank = [[173, 163], [174, 166], [165, 163], [214, 0], [16, 16], [9, 8], [11, 8], [9, 8], [11, 8]]; sizes = [29, 9, 9, 2036, 2397, 12161, 78803, 44312, 7, 80717, 1286404]; factor_digits: 4 × 1286404; force = [1.734723475976807e-18, -0.5590554999998858, 1.0, 2.0, 4.0]; degree: 90964; spelling: 90964 × 24; salt: 124; run: 16; by_hash: 90964; kind = [1, 0, 0, 2, 2, 2, 2, 2, 2]; size = [2006, 2036, 1960, 1283, 190, 95, 108, 95, 108]; labels = [2, 1, 1, 1, 2, 1, 1, 1, 1]; constant: 9; push: 9 × 58; digits: 8 × 3850812; fix_place: 80717; fix_limb: 80717 × 8; link: 44312 × 4; link_count: 9 × 2 × 12161; link_start: 9 × 2 × 12161; mps_sizes = [24, 288]; width = 0.5; mps_step: 288; boundary_packed: 41616; gain = 1.0795873553902324; mps_digits: 4 × 24 × 288 × 288.

The calls to `show` printed:

```text
[1.079586443127877303005517 +/- 4.34e-25]
[1.079587355390232428220543 +/- 2.85e-25]
```

## Proof

Comments that start with `-->` or `/->` are Lean's own output: what is new in the first goal and its hypotheses before the next tactic, apart from very long entries. In them, … is a subterm that hasn't changed since that goal or hypothesis was last shown.

```lean
/-! # A ground-state functional on the Weyl algebra, by Galerkin's method -/
noncomputable section
namespace FPUT
open Filter Topology
open scoped RealInnerProductSpace

section Degree
variable {A : Type} [Ring A] [Algebra ℝ A] [StarRing A] [StarModule ℝ A] {ι : Type} [Fintype ι]

/-- `a` is a polynomial of degree at most `k` in the generators `g`. -/
inductive Deg (g : ι → A) : ℤ → A → Prop
  | zero (k) : Deg g k 0
  | one {k} : 0 ≤ k → Deg g k 1
  | add {k a b} : Deg g k a → Deg g k b → Deg g k (a + b)
  | smul {k a} (c : ℝ) : Deg g k a → Deg g k (c • a)
  | gen {k l a} (i) : Deg g k a → k + 1 ≤ l → Deg g l (a * g i)

variable {g : ι → A}

lemma Deg.mono {k a} (h : Deg g k a) {l} (hl : k ≤ l) : Deg g l a := by
  induction h with
  --> hl : k✝ ≤ l  ⊢ Deg g l 0
  | zero => exact .zero _
  --> h : 0 ≤ k✝;  hl : k✝ ≤ l  ⊢ Deg g l 1
  | one h => exact .one (by omega)
  --> a✝¹ : Deg g k✝ a✝²;  a✝ : Deg g k✝ b✝;  i : k✝ ≤ l → Deg g l a✝²;  j : k✝ ≤ l → Deg g l b✝
  --> hl : k✝ ≤ l  ⊢ Deg g l (a✝² + b✝)
  | add _ _ i j => exact (i hl).add (j hl)
  --> c : ℝ;  a✝ : Deg g k✝ a✝¹;  i : k✝ ≤ l → Deg g l a✝¹;  hl : k✝ ≤ l  ⊢ Deg g l (c • a✝¹)
  | smul c _ i => exact (i hl).smul c
  --> i : ι;  h : Deg g k✝ a✝;  h' : k✝ + 1 ≤ l✝;  a_ih✝ : k✝ ≤ l → Deg g l a✝;  hl : l✝ ≤ l
  --> ⊢ Deg g l (a✝ * g i)
  | gen i h h' _ => exact h.gen i (by omega)

lemma Deg.of (i) : Deg g 1 (g i) := by
  simpa using (Deg.one (g := g) le_rfl).gen (l := 1) i (by omega)

lemma Deg.mul {j k a b} (ha : Deg g j a) (hb : Deg g k b) : Deg g (j + k) (a * b) := by
  induction hb with
  --> ⊢ Deg g (j + k✝) (a * 0)
  | zero => simpa using Deg.zero _
  --> h : 0 ≤ k✝  ⊢ Deg g (j + k✝) (a * 1)
  | one h => simpa using ha.mono (by omega)
  --> ha : Deg g j✝ a;  a✝¹ : Deg g k✝ a✝²;  a✝ : Deg g k✝ b✝;  i : Deg g (j✝ + k✝) (a * a✝²)
  --> j : Deg g (j✝ + k✝) (a * b✝)  ⊢ Deg g (j✝ + k✝) (a * (a✝² + b✝))
  | add _ _ i j => simpa [mul_add] using i.add j
  --> c : ℝ;  a✝ : Deg g k✝ a✝¹;  i : Deg g (j + k✝) (a * a✝¹)  ⊢ Deg g (j + k✝) (a * c • a✝¹)
  | smul c _ i => simpa using i.smul c
  --> i : ι;  a✝ : Deg g k✝ a✝¹;  h' : k✝ + 1 ≤ l✝;  h : Deg g (j + k✝) (a * a✝¹)
  --> ⊢ Deg g (j + l✝) (a * (a✝¹ * g i))
  | gen i _ h' h => rw [← mul_assoc]; /-> ⊢ Deg g (j + l✝) (a * a✝¹ * g i) -/ exact h.gen i (by omega)

lemma Deg.sum {κ} {k} (s : Finset κ) {f : κ → A} (h : ∀ i, Deg g k (f i)) : Deg g k (∑ i ∈ s, f i) :=
  Finset.sum_induction _ (Deg g k) (fun _ _ => Deg.add) (.zero _) fun i _ => h i

lemma Deg.sub {k a b} (ha : Deg g k a) (hb : Deg g k b) : Deg g k (a - b) := by
  simpa [sub_eq_add_neg] using ha.add (hb.smul (-1))

lemma Deg.cast {k a b} (ha : Deg g k a) (h : b = a) : Deg g k b := h ▸ ha

variable (hc : ∀ i j, ∃ c : ℝ, g i * g j = g j * g i + c • 1) (hs : ∀ i, ∃ c : ℝ, star (g i) = c • g i)

include hc in
lemma Deg.comm_gen {k b} (hb : Deg g k b) (i) : Deg g (k - 1) (g i * b - b * g i) := by
  induction hb with
  --> ⊢ Deg g (k✝ - 1) (g i * 0 - 0 * g i)
  | zero => simpa using Deg.zero _
  --> h : 0 ≤ k✝  ⊢ Deg g (k✝ - 1) (g i * 1 - 1 * g i)
  | one h => simpa using Deg.zero _
  --> a✝¹ : Deg g k✝ a✝²;  a✝ : Deg g k✝ b✝;  i : Deg g (k✝ - 1) (g i✝ * a✝² - a✝² * g i✝)
  --> j : Deg g (k✝ - 1) (g i✝ * b✝ - b✝ * g i✝)  ⊢ Deg g (k✝ - 1) (g i✝ * (a✝² + b✝) - (a✝² + b✝) * g i✝)
  | add _ _ i j => exact (i.add j).cast (by noncomm_ring)
  --> c : ℝ;  a✝ : Deg g k✝ a✝¹;  i : Deg g (k✝ - 1) (g i✝ * a✝¹ - a✝¹ * g i✝)
  --> ⊢ Deg g (k✝ - 1) (g i✝ * c • a✝¹ - c • a✝¹ * g i✝)
  | smul c _ i => exact (i.smul c).cast (by simp [smul_sub])
  | @gen k l a j h0 h' h =>
    --> l : ℤ;  a : A;  j : ι;  h0 : Deg g k a;  h' : k + 1 ≤ l;  h : Deg g (k - 1) (g i * a - a * g i)
    --> ⊢ Deg g (l - 1) (g i * (a * g j) - a * g j * g i)
    obtain ⟨c, e⟩ := hc i j
    --> c : ℝ;  e : g i * g j = g j * g i + c • 1
    refine ((h.gen j (by omega)).add ((h0.mono (by omega)).smul c)).cast ?_
    --> ⊢ g i * (a * g j) - a * g j * g i = (g i * a - a * g i) * g j + c • a
    simp only [sub_mul, mul_assoc, e, mul_add, mul_smul_comm, mul_one]; /-> ⊢ g i * (a * g j) - a * (g j * g i) = g i * (a * g j) - (a * (g j * g i) + c • a) + c • a -/ abel

include hc in
lemma Deg.comm {j k a b} (ha : Deg g j a) (hb : Deg g k b) : Deg g (j + k - 2) (a * b - b * a) := by
  induction ha with
  --> ⊢ Deg g (k✝ + k - 2) (0 * b - b * 0)
  | zero => simpa using Deg.zero _
  --> h : 0 ≤ k✝  ⊢ Deg g (k✝ + k - 2) (1 * b - b * 1)
  | one h => simpa using Deg.zero _
  --> a✝¹ : Deg g k✝ a✝²;  a✝ : Deg g k✝ b✝;  i : Deg g (k✝ + k - 2) (a✝² * b - b * a✝²)
  --> j : Deg g (k✝ + k - 2) (b✝ * b - b * b✝)  ⊢ Deg g (k✝ + k - 2) ((a✝² + b✝) * b - b * (a✝² + b✝))
  | add _ _ i j => exact (i.add j).cast (by noncomm_ring)
  --> c : ℝ;  a✝ : Deg g k✝ a✝¹;  i : Deg g (k✝ + k - 2) (a✝¹ * b - b * a✝¹)
  --> ⊢ Deg g (k✝ + k - 2) (c • a✝¹ * b - b * c • a✝¹)
  | smul c _ i => exact (i.smul c).cast (by simp [smul_sub])
  | @gen j l a i h0 h' h =>
    --> l : ℤ;  i : ι;  h0 : Deg g j a;  h' : j + 1 ≤ l;  h : Deg g (j + k - 2) (a * b - b * a)
    --> ⊢ Deg g (l + k - 2) (a * g i * b - b * (a * g i))
    exact ((h.gen i (by omega)).add ((h0.mul (hb.comm_gen hc i)).mono (by omega))).cast (by noncomm_ring)

include hs in
lemma Deg.adj {k a} (h : Deg g k a) : Deg g k (star a) := by
  induction h with
  --> ⊢ Deg g k✝ (star 0)
  | zero => simpa using Deg.zero _
  --> h : 0 ≤ k✝  ⊢ Deg g k✝ (star 1)
  | one h => simpa using Deg.one h
  --> a✝¹ : Deg g k✝ a✝²;  a✝ : Deg g k✝ b✝;  i : Deg g k✝ (star a✝²);  j : Deg g k✝ (star b✝)
  --> ⊢ Deg g k✝ (star (a✝² + b✝))
  | add _ _ i j => simpa using i.add j
  --> c : ℝ;  a✝ : Deg g k✝ a✝¹;  i : Deg g k✝ (star a✝¹)  ⊢ Deg g k✝ (star (c • a✝¹))
  | smul c _ i => simpa using i.smul c
  | gen i _ h' h =>
    --> i : ι;  a✝ : Deg g k✝ a✝¹;  h' : k✝ + 1 ≤ l✝;  h : Deg g k✝ (star a✝¹)  ⊢ Deg g l✝ (star (a✝¹ * g i))
    obtain ⟨c, e⟩ := hs i
    --> c : ℝ;  e : star (g i) = c • g i
    rw [star_mul, e]; /-> ⊢ Deg g l✝ (c • g i * star a✝¹) -/ exact (((Deg.of i).smul c).mul h).mono (by omega)

def wrap (g : ι → A) (Y : A) : ℕ → A
  | 0 => Y
  | k + 1 => wrap g Y k + ∑ i, star (g i) * wrap g Y k * g i

include hs in
lemma Deg.wrap_one (k : ℕ) : Deg g (2 * k) (wrap g 1 k) := by
  induction k with
  --> ⊢ Deg g (2 * ↑0) (wrap g 1 0)
  | zero => exact .one (by simp)
  | succ k h =>
    --> h : Deg g (2 * ↑k) (wrap g 1 k)  ⊢ Deg g (2 * ↑(k + 1)) (wrap g 1 (k + 1))
    exact (h.mono (by omega)).add (Deg.sum _ fun i => (((Deg.of i).adj hs).mul h).gen i (by omega))

include hc hs in
lemma Deg.wrap_sym {H} (hH : Deg g 4 H) (k : ℕ) :
    Deg g (2 * k) (wrap g H k + wrap g H k - wrap g 1 k * H - H * wrap g 1 k) := by
  induction k with
  --> ⊢ Deg g (2 * ↑0) (wrap g H 0 + wrap g H 0 - wrap g 1 0 * H - H * wrap g 1 0)
  | zero => simpa [wrap] using Deg.zero _
  | succ k h =>
    --> h : Deg g (2 * ↑k) (wrap g H k + wrap g H k - wrap g 1 k * H - H * wrap g 1 k)
    --> ⊢ Deg g (2 * ↑(k + 1)) (wrap g H (k + 1) + wrap g H (k + 1) - wrap g 1 (k + 1) * H - H * wrap g 1 (k + 1))
    have hT := Deg.wrap_one hs k
    --> hT : Deg g (2 * ↑k) (wrap g 1 k)
    have : ∀ i, Deg g (2 * (k + 1 : ℕ)) (star (g i) * wrap g H k * g i + star (g i) * wrap g H k * g i
        - star (g i) * wrap g 1 k * g i * H - H * (star (g i) * wrap g 1 k * g i)) := by
      intro i
      --> i : ι
      obtain ⟨c, e⟩ := hs i
      --> c : ℝ;  e : star (g i) = c • g i
      have hK := hH.comm_gen hc i
      --> hK : Deg g (4 - 1) (g i * H - H * g i)
      refine ((((((Deg.of i).mul h).gen i (by omega)).sub ((((Deg.of i).mul hT).comm hc hK).mono (by omega))).sub
        ((hK.mul (hT.comm_gen hc i)).mono (by omega))).smul c).cast ?_
      --> ⊢ … - H * (star (g i) * wrap g 1 k * g i) = c • (g i * (wrap g H k + wrap g H k - wrap g 1 k * H - H * wrap g 1 k) * g i - (g i * wrap g 1 k * (g i * H - H * g i) - (g i * H - H * g i) * (g i * wrap g 1 k)) - (g i * H - H * g i) * (g i * wrap g 1 k - wrap g 1 k * g i))
      simp only [e, smul_mul_assoc, mul_smul_comm, ← smul_sub, ← smul_add]
      --> ⊢ c • (g i * wrap g H k * g i + g i * wrap g H k * g i - g i * wrap g 1 k * g i * H - H * (g i * wrap g 1 k * g i)) = …
      congr 1; /-> ⊢ … - H * (g i * wrap g 1 k * g i) = … - … -/ noncomm_ring
    refine ((h.mono (by omega)).add (Deg.sum Finset.univ this)).cast ?_
    --> ⊢ … - H * wrap g 1 (k + 1) = wrap g H k + wrap g H k - wrap g 1 k * H - H * wrap g 1 k + ∑ i, (star (g i) * wrap g H k * g i + star (g i) * wrap g H k * g i - star (g i) * wrap g 1 k * g i * H - H * (star (g i) * wrap g 1 k * g i))
    simp only [wrap, Finset.sum_sub_distrib, Finset.sum_add_distrib, add_mul, mul_add, Finset.sum_mul, Finset.mul_sum]
    --> ⊢ wrap g H k + ∑ i, star (g i) * wrap g H k * g i + (wrap g H k + ∑ i, star (g i) * wrap g H k * g i) - (wrap g 1 k * H + ∑ i, star (g i) * wrap g 1 k * g i * H) - (H * wrap g 1 k + ∑ i, H * (star (g i) * wrap g 1 k * g i)) = … + (∑ i, star (g i) * wrap g H k * g i + ∑ i, star (g i) * wrap g H k * g i - ∑ x, star (g x) * wrap g 1 k * g x * H - ∑ x, H * (star (g x) * wrap g 1 k * g x))
    abel

variable {V : Type} [NormedAddCommGroup V] [InnerProductSpace ℝ V] (π : A →ₐ[ℝ] Module.End ℝ V)

def nrm (g : ι → A) : ℕ → V → ℝ
  | 0, v => ‖v‖ ^ 2
  | k + 1, v => nrm g k v + ∑ i, nrm g k (π (g i) v)

lemma le_nrm (k : ℕ) (v : V) : ‖v‖ ^ 2 ≤ nrm π g k v := by
  induction k generalizing v with
  --> ⊢ ‖v‖ ^ 2 ≤ nrm π g 0 v
  | zero => rfl
  --> h : ∀ (v : V), ‖v‖ ^ 2 ≤ nrm π g k v  ⊢ ‖v‖ ^ 2 ≤ nrm π g (k + 1) v
  | succ k h => exact le_add_of_le_of_nonneg (h v) (Finset.sum_nonneg fun i _ => (sq_nonneg _).trans (h _))

lemma nrm_nonneg (k : ℕ) (v : V) : 0 ≤ nrm π g k v := (sq_nonneg _).trans (le_nrm π k v)

lemma nrm_gen (k : ℕ) (v : V) (i) : nrm π g k (π (g i) v) ≤ nrm π g (k + 1) v :=
  le_add_of_nonneg_of_le (nrm_nonneg π k v)
    (Finset.single_le_sum (f := fun i => nrm π g k (π (g i) v)) (fun _ _ => nrm_nonneg π k _) (Finset.mem_univ i))

/-- The operators that a quadratic form dominates. -/
def dominated (q : V → ℝ) : Submodule ℝ A where
  carrier := {a | ∃ C, 0 ≤ C ∧ ∀ v, ‖π a v‖ ^ 2 ≤ C * q v}
  zero_mem' := ⟨0, by simp⟩
  add_mem' := by
    --> ⊢ ∀ {a b : A}, a ∈ {a | ∃ C, 0 ≤ C ∧ ∀ (v : V), ‖(π a) v‖ ^ 2 ≤ C * q v} → b ∈ {a | ∃ C, 0 ≤ C ∧ ∀ (v : V), ‖(π a) v‖ ^ 2 ≤ C * q v} → a + b ∈ {a | ∃ C, 0 ≤ C ∧ ∀ (v : V), ‖(π a) v‖ ^ 2 ≤ C * q v}
    rintro a b ⟨C, h0, h⟩ ⟨D, k0, k⟩
    --> a b : A;  C : ℝ;  h0 : 0 ≤ C;  h : ∀ (v : V), ‖(π a) v‖ ^ 2 ≤ C * q v;  D : ℝ;  k0 : 0 ≤ D
    --> k : ∀ (v : V), ‖(π b) v‖ ^ 2 ≤ D * q v
    refine ⟨2 * C + 2 * D, by positivity, fun v => ?_⟩
    --> v : V  ⊢ ‖(π (a + b)) v‖ ^ 2 ≤ (2 * C + 2 * D) * q v
    rw [map_add, LinearMap.add_apply]
    --> ⊢ ‖(π a) v + (π b) v‖ ^ 2 ≤ (2 * C + 2 * D) * q v
    nlinarith [h v, k v, norm_add_sq_real (π a v) (π b v), norm_sub_sq_real (π a v) (π b v), sq_nonneg ‖π a v - π b v‖]
  smul_mem' := by
    --> ⊢ ∀ (c : ℝ) {x : A}, x ∈ {a | ∃ C, 0 ≤ C ∧ ∀ (v : V), ‖(π a) v‖ ^ 2 ≤ C * q v} → c • x ∈ {a | ∃ C, 0 ≤ C ∧ ∀ (v : V), ‖(π a) v‖ ^ 2 ≤ C * q v}
    rintro c a ⟨C, h0, h⟩
    --> c : ℝ;  a : A;  C : ℝ;  h0 : 0 ≤ C;  h : ∀ (v : V), ‖(π a) v‖ ^ 2 ≤ C * q v
    --> ⊢ c • a ∈ {a | ∃ C, 0 ≤ C ∧ ∀ (v : V), ‖(π a) v‖ ^ 2 ≤ C * q v}
    refine ⟨c ^ 2 * C, by positivity, fun v => ?_⟩
    --> v : V  ⊢ ‖(π (c • a)) v‖ ^ 2 ≤ c ^ 2 * C * q v
    simpa [norm_smul, mul_pow, mul_assoc] using mul_le_mul_of_nonneg_left (h v) (sq_nonneg c)

lemma Deg.norm_le {m a} (h : Deg g m a) (k : ℕ) (hk : m ≤ k) : a ∈ dominated π (nrm π g k) := by
  induction h generalizing k with
  --> hk : k✝ ≤ ↑k  ⊢ 0 ∈ dominated π (nrm π g k)
  | zero => exact zero_mem _
  --> h : 0 ≤ k✝;  hk : k✝ ≤ ↑k  ⊢ 1 ∈ dominated π (nrm π g k)
  | one h => exact ⟨1, zero_le_one, fun v => by simpa using le_nrm π k v⟩
  --> a✝¹ : Deg g k✝ a✝²;  a✝ : Deg g k✝ b✝;  i : ∀ (k : ℕ), k✝ ≤ ↑k → a✝² ∈ dominated π (nrm π g k)
  --> j : ∀ (k : ℕ), k✝ ≤ ↑k → b✝ ∈ dominated π (nrm π g k);  hk : k✝ ≤ ↑k
  --> ⊢ a✝² + b✝ ∈ dominated π (nrm π g k)
  | add _ _ i j => exact add_mem (i k hk) (j k hk)
  --> c : ℝ;  a✝ : Deg g k✝ a✝¹;  i : ∀ (k : ℕ), k✝ ≤ ↑k → a✝¹ ∈ dominated π (nrm π g k);  hk : k✝ ≤ ↑k
  --> ⊢ c • a✝¹ ∈ dominated π (nrm π g k)
  | smul c _ i => exact Submodule.smul_mem _ c (i k hk)
  | @gen m l a i h0 h' h =>
    --> l : ℤ;  i : ι;  h0 : Deg g m a;  h' : m + 1 ≤ l;  h : ∀ (k : ℕ), m ≤ ↑k → a ∈ dominated π (nrm π g k)
    --> hk : l ≤ ↑k  ⊢ a * g i ∈ dominated π (nrm π g k)
    rcases k with _ | k
    --> hk : l ≤ ↑0  ⊢ a * g i ∈ dominated π (nrm π g 0)
    · have : ∀ {m a}, Deg g m a → m < 0 → a = 0 := by
        intro m a h hm
        --> h0 : Deg g m✝ a✝;  h' : m✝ + 1 ≤ l;  h✝ : ∀ (k : ℕ), m✝ ≤ ↑k → a✝ ∈ dominated π (nrm π g k)
        --> h : Deg g m a;  hm : m < 0
        induction h with
        --> h : ∀ (k : ℕ), m✝ ≤ ↑k → a✝ ∈ dominated π (nrm π g k);  hm : k✝ < 0  ⊢ 0 = 0
        | zero => rfl
        --> h : 0 ≤ k✝;  hm : k✝ < 0  ⊢ 1 = 0
        | one h => omega
        --> h0 : Deg g m✝ a✝³;  h : ∀ (k : ℕ), m✝ ≤ ↑k → a✝³ ∈ dominated π (nrm π g k);  a✝¹ : Deg g k✝ a✝²
        --> a✝ : Deg g k✝ b✝;  i : k✝ < 0 → a✝² = 0;  j : k✝ < 0 → b✝ = 0;  hm : k✝ < 0  ⊢ a✝² + b✝ = 0
        | add _ _ i j => simp [i hm, j hm]
        --> h0 : Deg g m✝ a✝²;  h : ∀ (k : ℕ), m✝ ≤ ↑k → a✝² ∈ dominated π (nrm π g k);  c : ℝ;  a✝ : Deg g k✝ a✝¹
        --> i : k✝ < 0 → a✝¹ = 0;  hm : k✝ < 0  ⊢ c • a✝¹ = 0
        | smul c _ i => simp [i hm]
        --> h0 : Deg g m✝ a✝²;  h✝ : ∀ (k : ℕ), m✝ ≤ ↑k → a✝² ∈ dominated π (nrm π g k);  a✝ : Deg g k✝ a✝¹
        --> h' : k✝ + 1 ≤ l✝;  h : k✝ < 0 → a✝¹ = 0;  hm : l✝ < 0  ⊢ a✝¹ * g i = 0
        | gen i _ h' h => simp [h (by omega)]
      simp [this h0 (by omega)]
    --> hk : l ≤ ↑(k + 1)  ⊢ a * g i ∈ dominated π (nrm π g (k + 1))
    · obtain ⟨C, h1, h2⟩ := h k (by omega)
      --> C : ℝ;  h1 : 0 ≤ C;  h2 : ∀ (v : V), ‖(π a) v‖ ^ 2 ≤ C * nrm π g k v
      refine ⟨C, h1, fun v => ?_⟩
      --> v : V  ⊢ ‖(π (a * g i)) v‖ ^ 2 ≤ C * nrm π g (k + 1) v
      rw [map_mul]
      --> ⊢ ‖(π a * π (g i)) v‖ ^ 2 ≤ C * nrm π g (k + 1) v
      exact (h2 _).trans (mul_le_mul_of_nonneg_left (nrm_gen π k v i) h1)

variable (hπ : ∀ a u v, ⟪u, π (star a) v⟫ = ⟪π a u, v⟫)

lemma inner_le_sq (u v : V) : |⟪u, v⟫| ≤ ‖u‖ ^ 2 + ‖v‖ ^ 2 := by
  nlinarith [abs_real_inner_le_norm u v, sq_nonneg (‖u‖ - ‖v‖), sq_nonneg ‖u‖, sq_nonneg ‖v‖]

include hs hπ in
lemma Deg.form_le {m a} (h : Deg g m a) (j k : ℕ) (hk : m ≤ j + k) :
    ∃ C, 0 ≤ C ∧ ∀ u v, |⟪u, π a v⟫| ≤ C * (nrm π g j u + nrm π g k v) := by
  induction h generalizing k with
  --> hk : k✝ ≤ ↑j + ↑k  ⊢ ∃ C, 0 ≤ C ∧ ∀ (u v : V), |⟪u, (π 0) v⟫| ≤ C * (nrm π g j u + nrm π g k v)
  | zero => exact ⟨0, by simp⟩
  | one h =>
    --> h : 0 ≤ k✝;  hk : k✝ ≤ ↑j + ↑k
    --> ⊢ ∃ C, 0 ≤ C ∧ ∀ (u v : V), |⟪u, (π 1) v⟫| ≤ C * (nrm π g j u + nrm π g k v)
    exact ⟨1, zero_le_one, fun u v => by
      --> u v : V  ⊢ |⟪u, (π 1) v⟫| ≤ 1 * (nrm π g j u + nrm π g k v)
      simpa using (inner_le_sq u v).trans (add_le_add (le_nrm π j u) (le_nrm π k v))⟩
  | add _ _ i j =>
    --> a✝¹ : Deg g k✝ a✝²;  a✝ : Deg g k✝ b✝
    --> i : ∀ (k : ℕ), k✝ ≤ ↑j✝ + ↑k → ∃ C, 0 ≤ C ∧ ∀ (u v : V), |⟪u, (π a✝²) v⟫| ≤ C * (nrm π g j✝ u + nrm π g k v)
    --> j : ∀ (k : ℕ), k✝ ≤ ↑j✝ + ↑k → ∃ C, 0 ≤ C ∧ ∀ (u v : V), |⟪u, (π b✝) v⟫| ≤ C * (nrm π g j✝ u + nrm π g k v)
    --> hk : k✝ ≤ ↑j✝ + ↑k
    --> ⊢ ∃ C, 0 ≤ C ∧ ∀ (u v : V), |⟪u, (π (a✝² + b✝)) v⟫| ≤ C * (nrm π g j✝ u + nrm π g k v)
    obtain ⟨C, h0, h⟩ := i k hk
    --> C : ℝ;  h0 : 0 ≤ C;  h : ∀ (u v : V), |⟪u, (π a✝²) v⟫| ≤ C * (nrm π g j✝ u + nrm π g k v)
    obtain ⟨D, k0, k⟩ := j k hk
    --> a✝¹ : Deg g k✝¹ a✝²;  a✝ : Deg g k✝¹ b✝
    --> i : ∀ (k : ℕ), k✝¹ ≤ ↑j✝ + ↑k → ∃ C, 0 ≤ C ∧ ∀ (u v : V), |⟪u, (π a✝²) v⟫| ≤ C * (nrm π g j✝ u + nrm π g k v)
    --> j : ∀ (k : ℕ), k✝¹ ≤ ↑j✝ + ↑k → ∃ C, 0 ≤ C ∧ ∀ (u v : V), |⟪u, (π b✝) v⟫| ≤ C * (nrm π g j✝ u + nrm π g k v)
    --> hk : k✝¹ ≤ ↑j✝ + ↑k✝;  h : ∀ (u v : V), |⟪u, (π a✝²) v⟫| ≤ C * (nrm π g j✝ u + nrm π g k✝ v);  D : ℝ
    --> k0 : 0 ≤ D;  k : ∀ (u v : V), |⟪u, (π b✝) v⟫| ≤ D * (nrm π g j✝ u + nrm π g k✝ v)
    --> ⊢ ∃ C, 0 ≤ C ∧ ∀ (u v : V), |⟪u, (π (a✝² + b✝)) v⟫| ≤ C * (nrm π g j✝ u + nrm π g k✝ v)
    refine ⟨C + D, by positivity, fun u v => ?_⟩
    --> u v : V  ⊢ |⟪u, (π (a✝² + b✝)) v⟫| ≤ (C + D) * (nrm π g j✝ u + nrm π g k✝ v)
    rw [map_add, LinearMap.add_apply, inner_add_right, add_mul]
    --> ⊢ |⟪u, (π a✝²) v⟫ + ⟪u, (π b✝) v⟫| ≤ C * (nrm π g j✝ u + nrm π g k✝ v) + D * (nrm π g j✝ u + nrm π g k✝ v)
    exact (abs_add_le _ _).trans (add_le_add (h u v) (k u v))
  | smul c _ i =>
    --> c : ℝ;  a✝ : Deg g k✝ a✝¹
    --> i : ∀ (k : ℕ), k✝ ≤ ↑j + ↑k → ∃ C, 0 ≤ C ∧ ∀ (u v : V), |⟪u, (π a✝¹) v⟫| ≤ C * (nrm π g j u + nrm π g k v)
    --> hk : k✝ ≤ ↑j + ↑k
    --> ⊢ ∃ C, 0 ≤ C ∧ ∀ (u v : V), |⟪u, (π (c • a✝¹)) v⟫| ≤ C * (nrm π g j u + nrm π g k v)
    obtain ⟨C, h0, h⟩ := i k hk
    --> C : ℝ;  h0 : 0 ≤ C;  h : ∀ (u v : V), |⟪u, (π a✝¹) v⟫| ≤ C * (nrm π g j u + nrm π g k v)
    refine ⟨|c| * C, by positivity, fun u v => ?_⟩
    --> u v : V  ⊢ |⟪u, (π (c • a✝¹)) v⟫| ≤ |c| * C * (nrm π g j u + nrm π g k v)
    simpa [inner_smul_right, mul_assoc] using mul_le_mul_of_nonneg_left (h u v) (abs_nonneg c)
  | @gen m l a i h0 h' h =>
    --> l : ℤ;  i : ι;  h0 : Deg g m a;  h' : m + 1 ≤ l
    --> h : ∀ (k : ℕ), m ≤ ↑j + ↑k → ∃ C, 0 ≤ C ∧ ∀ (u v : V), |⟪u, (π a) v⟫| ≤ C * (nrm π g j u + nrm π g k v)
    --> hk : l ≤ ↑j + ↑k
    --> ⊢ ∃ C, 0 ≤ C ∧ ∀ (u v : V), |⟪u, (π (a * g i)) v⟫| ≤ C * (nrm π g j u + nrm π g k v)
    rcases k with _ | k
    --> hk : l ≤ ↑j + ↑0
    --> ⊢ ∃ C, 0 ≤ C ∧ ∀ (u v : V), |⟪u, (π (a * g i)) v⟫| ≤ C * (nrm π g j u + nrm π g 0 v)
    · obtain ⟨C, h1, h2⟩ := ((h0.gen i h').adj hs).norm_le π j (by omega)
      --> C : ℝ;  h1 : 0 ≤ C;  h2 : ∀ (v : V), ‖(π (star (a * g i))) v‖ ^ 2 ≤ C * nrm π g j v
      refine ⟨C + 1, by positivity, fun u v => ?_⟩
      --> u v : V  ⊢ |⟪u, (π (a * g i)) v⟫| ≤ (C + 1) * (nrm π g j u + nrm π g 0 v)
      rw [← star_star (a * g i), hπ]
      --> ⊢ |⟪(π (star (a * g i))) u, v⟫| ≤ (C + 1) * (nrm π g j u + nrm π g 0 v)
      refine (inner_le_sq _ _).trans ?_
      --> ⊢ ‖(π (star (a * g i))) u‖ ^ 2 + ‖v‖ ^ 2 ≤ (C + 1) * (nrm π g j u + nrm π g 0 v)
      simp only [nrm]
      --> ⊢ ‖(π (star (a * g i))) u‖ ^ 2 + ‖v‖ ^ 2 ≤ (C + 1) * (nrm π g j u + ‖v‖ ^ 2)
      nlinarith [h2 u, nrm_nonneg π (g := g) j u, mul_nonneg h1 (sq_nonneg ‖v‖)]
    --> hk : l ≤ ↑j + ↑(k + 1)
    --> ⊢ ∃ C, 0 ≤ C ∧ ∀ (u v : V), |⟪u, (π (a * g i)) v⟫| ≤ C * (nrm π g j u + nrm π g (k + 1) v)
    · obtain ⟨C, h1, h2⟩ := h k (by omega)
      --> C : ℝ;  h1 : 0 ≤ C;  h2 : ∀ (u v : V), |⟪u, (π a) v⟫| ≤ C * (nrm π g j u + nrm π g k v)
      refine ⟨C, h1, fun u v => ?_⟩
      --> u v : V
      rw [map_mul]
      --> ⊢ |⟪u, (π a * π (g i)) v⟫| ≤ C * (nrm π g j u + nrm π g (k + 1) v)
      exact (h2 _ _).trans (mul_le_mul_of_nonneg_left (add_le_add le_rfl (nrm_gen π k v i)) h1)

include hc hs hπ in
/-- Approximate eigenvectors have uniformly bounded moments. -/
lemma moments_bounded {H} (hH : Deg g 4 H) (sH : star H = H) (co : ∀ v, nrm π g 1 v ≤ ⟪v, π H v⟫) (ψ : ℕ → V) (E : ℕ → ℝ) (B : ℝ)
    (h1 : ∀ n, ‖ψ n‖ = 1) (hE : ∀ n, |E n| ≤ B)
    (eig : ∀ n k, ⟪π (wrap g 1 k) (ψ n), π H (ψ n)⟫ = E n * ⟪π (wrap g 1 k) (ψ n), ψ n⟫) (k : ℕ) :
    ∃ C, ∀ n, nrm π g k (ψ n) ≤ C := by
  have step : ∀ Y k v, ⟪v, π (wrap g Y (k + 1)) v⟫ = ⟪v, π (wrap g Y k) v⟫ + ∑ i, ⟪π (g i) v, π (wrap g Y k) (π (g i) v)⟫ := by
    intro Y k v; /-> Y : A;  v : V -/ simp [wrap, inner_add_right, inner_sum, hπ]
  have e1 : ∀ k v, ⟪v, π (wrap g 1 k) v⟫ = nrm π g k v := by
    intro k; induction k with
    --> ⊢ ∀ (v : V), ⟪v, (π (wrap g 1 0)) v⟫ = nrm π g 0 v
    | zero => simp [wrap, nrm]
    --> h : ∀ (v : V), ⟪v, (π (wrap g 1 k)) v⟫ = nrm π g k v
    --> ⊢ ∀ (v : V), ⟪v, (π (wrap g 1 (k + 1))) v⟫ = nrm π g (k + 1) v
    | succ k h => intro v; /-> v : V -/ simp only [step, h, nrm]
  have e2 : ∀ k v, nrm π g (k + 1) v ≤ ⟪v, π (wrap g H k) v⟫ := by
    intro k; induction k with
    --> ⊢ ∀ (v : V), nrm π g (0 + 1) v ≤ ⟪v, (π (wrap g H 0)) v⟫
    | zero => exact co
    --> h : ∀ (v : V), nrm π g (k + 1) v ≤ ⟪v, (π (wrap g H k)) v⟫
    --> ⊢ ∀ (v : V), nrm π g (k + 1 + 1) v ≤ ⟪v, (π (wrap g H (k + 1))) v⟫
    | succ k h => intro v; rw [step, nrm]; /-> v : V  ⊢ nrm π g (k + 1) v + ∑ i, nrm π g (k + 1) ((π (g i)) v) ≤ ⟪v, (π (wrap g H k)) v⟫ + ∑ i, ⟪(π (g i)) v, (π (wrap g H k)) ((π (g i)) v)⟫ -/ exact add_le_add (h _) (Finset.sum_le_sum fun i _ => h _)
  have e3 : ∀ k, star (wrap g 1 k) = wrap g 1 k := by
    intro k; induction k with
    --> ⊢ star (wrap g 1 0) = wrap g 1 0
    | zero => simp [wrap]
    --> h : star (wrap g 1 k) = wrap g 1 k  ⊢ star (wrap g 1 (k + 1)) = wrap g 1 (k + 1)
    | succ k h => simp [wrap, h, mul_assoc]
  induction k with
  --> ⊢ ∃ C, ∀ (n : ℕ), nrm π g 0 (ψ n) ≤ C
  | zero => exact ⟨1, fun n => by simp [nrm, h1]⟩
  | succ k h =>
    --> h : ∃ C, ∀ (n : ℕ), nrm π g k (ψ n) ≤ C  ⊢ ∃ C, ∀ (n : ℕ), nrm π g (k + 1) (ψ n) ≤ C
    obtain ⟨C, h⟩ := h
    --> C : ℝ;  h : ∀ (n : ℕ), nrm π g k (ψ n) ≤ C
    obtain ⟨D, h0, hD⟩ := (hH.wrap_sym hc hs k).form_le hs π hπ k k (by omega)
    --> D : ℝ;  h0 : 0 ≤ D
    --> hD : ∀ (u v : V), |⟪u, (π (wrap g H k + wrap g H k - wrap g 1 k * H - H * wrap g 1 k)) v⟫| ≤ D * (nrm π g k u + nrm π g k v)
    refine ⟨(D + B) * C, fun n => (e2 k _).trans ?_⟩
    --> n : ℕ  ⊢ ⟪ψ n, (π (wrap g H k)) (ψ n)⟫ ≤ (D + B) * C
    have a := (le_abs_self _).trans (hD (ψ n) (ψ n))
    --> a : ⟪ψ n, (π (wrap g H k + wrap g H k - wrap g 1 k * H - H * wrap g 1 k)) (ψ n)⟫ ≤ D * (nrm π g k (ψ n) + nrm π g k (ψ n))
    have b := hπ (wrap g 1 k) (ψ n) (π H (ψ n))
    --> b : ⟪ψ n, (π (star (wrap g 1 k))) ((π H) (ψ n))⟫ = ⟪(π (wrap g 1 k)) (ψ n), (π H) (ψ n)⟫
    have c := hπ H (ψ n) (π (wrap g 1 k) (ψ n))
    --> c : ⟪ψ n, (π (star H)) ((π (wrap g 1 k)) (ψ n))⟫ = ⟪(π H) (ψ n), (π (wrap g 1 k)) (ψ n)⟫
    rw [e3, eig, real_inner_comm (ψ n), e1] at b
    --> b : ⟪ψ n, (π (wrap g 1 k)) ((π H) (ψ n))⟫ = E n * nrm π g k (ψ n)
    rw [sH, real_inner_comm _ (π H (ψ n)), eig, real_inner_comm (ψ n), e1] at c
    --> c : ⟪ψ n, (π H) ((π (wrap g 1 k)) (ψ n))⟫ = E n * nrm π g k (ψ n)
    simp only [map_sub, map_add, map_mul, LinearMap.sub_apply, LinearMap.add_apply, Module.End.mul_apply,
      inner_sub_right, inner_add_right, b, c] at a
    --> a : ⟪ψ n, (π (wrap g H k)) (ψ n)⟫ + ⟪ψ n, (π (wrap g H k)) (ψ n)⟫ - E n * nrm π g k (ψ n) - E n * nrm π g k (ψ n) ≤ …
    have hB : 0 ≤ B := (abs_nonneg _).trans (hE 0)
    nlinarith [mul_le_mul_of_nonneg_left (h n) (add_nonneg h0 hB),
      mul_le_mul_of_nonneg_right ((le_abs_self _).trans (hE n)) (nrm_nonneg π (g := g) k (ψ n))]

lemma lin_zero {a b : ℝ} (h : ∀ t : ℝ, 0 ≤ a * (t * t) + b * t) : b = 0 := by
  have := discrim_le_zero (a := a) (b := b) (c := 0) (by simpa using h)
  --> this : discrim a b 0 ≤ 0
  simpa [discrim] using this

lemma exists_ritz (H : Module.End ℝ V) (sH : ∀ u v, ⟪u, H v⟫ = ⟪v, H u⟫) (F : Submodule ℝ V) [FiniteDimensional ℝ F]
    (Ω : V) (hΩ : Ω ∈ F) (h1 : ‖Ω‖ = 1) :
    ∃ ψ ∈ F, ‖ψ‖ = 1 ∧ (∀ v ∈ F, ⟪ψ, H ψ⟫ * ⟪v, v⟫ ≤ ⟪v, H v⟫) ∧ ∀ v ∈ F, ⟪v, H ψ⟫ = ⟪ψ, H ψ⟫ * ⟪v, ψ⟫ := by
  obtain ⟨ψ, hψ, hm⟩ := (isCompact_sphere (0 : F) 1).exists_isMinOn ⟨⟨Ω, hΩ⟩, by simpa using h1⟩
    (f := fun v : F => ⟪(v : V), H v⟫)
    (continuous_subtype_val.inner (H ∘ₗ F.subtype).continuous_of_finiteDimensional).continuousOn
  --> ψ : ↥F;  hψ : ψ ∈ Metric.sphere 0 1;  hm : IsMinOn (fun v => ⟪↑v, H ↑v⟫) (Metric.sphere 0 1) ψ
  have n1 : ‖(ψ : V)‖ = 1 := by simpa using hψ
  have low : ∀ v ∈ F, ⟪(ψ : V), H ψ⟫ * ⟪v, v⟫ ≤ ⟪v, H v⟫ := by
    intro v hv
    --> v : V;  hv : v ∈ F
    by_cases h0 : v = 0
    --> h0 : v = 0
    · simp [h0]
    --> h0 : ¬v = 0
    have hp : 0 < ‖v‖ := norm_pos_iff.2 h0
    have : ⟪(ψ : V), H ψ⟫ ≤ ⟪‖v‖⁻¹ • v, H (‖v‖⁻¹ • v)⟫ :=
      hm (a := ⟨‖v‖⁻¹ • v, F.smul_mem _ hv⟩) (by simp [norm_smul, hp.ne'])
    refine (mul_le_mul_of_nonneg_right this real_inner_self_nonneg).trans_eq ?_
    --> ⊢ ⟪‖v‖⁻¹ • v, H (‖v‖⁻¹ • v)⟫ * ⟪v, v⟫ = ⟪v, H v⟫
    rw [map_smul, real_inner_smul_left, real_inner_smul_right, real_inner_self_eq_norm_sq]; /-> ⊢ ‖v‖⁻¹ * (‖v‖⁻¹ * ⟪v, H v⟫) * ‖v‖ ^ 2 = ⟪v, H v⟫ -/ field_simp
  refine ⟨ψ, ψ.2, n1, low, fun v hv => ?_⟩
  --> v : V;  hv : v ∈ F  ⊢ ⟪v, H ↑ψ⟫ = ⟪↑ψ, H ↑ψ⟫ * ⟪v, ↑ψ⟫
  have := lin_zero (a := ⟪v, H v⟫ - ⟪(ψ : V), H ψ⟫ * ⟪v, v⟫) (b := 2 * (⟪v, H ψ⟫ - ⟪(ψ : V), H ψ⟫ * ⟪v, ψ⟫)) fun t => by
    --> t : ℝ  ⊢ 0 ≤ (⟪v, H v⟫ - ⟪↑ψ, H ↑ψ⟫ * ⟪v, v⟫) * (t * t) + 2 * (⟪v, H ↑ψ⟫ - ⟪↑ψ, H ↑ψ⟫ * ⟪v, ↑ψ⟫) * t
    have := low (ψ + t • v) (F.add_mem ψ.2 (F.smul_mem _ hv))
    --> this : ⟪↑ψ, H ↑ψ⟫ * ⟪↑ψ + t • v, ↑ψ + t • v⟫ ≤ ⟪↑ψ + t • v, H (↑ψ + t • v)⟫
    simp only [map_add, map_smul, inner_add_left, inner_add_right, real_inner_smul_left, real_inner_smul_right,
      sH ψ v, real_inner_comm v ψ, real_inner_self_eq_norm_sq (ψ : V), n1] at this
    --> this : ⟪↑ψ, H ↑ψ⟫ * (1 ^ 2 + t * ⟪v, ↑ψ⟫ + (t * ⟪v, ↑ψ⟫ + t * (t * ⟪v, v⟫))) ≤ ⟪↑ψ, H ↑ψ⟫ + t * ⟪v, H ↑ψ⟫ + (t * ⟪v, H ↑ψ⟫ + t * (t * ⟪v, H v⟫))
    linarith
  --> this : 2 * (⟪v, H ↑ψ⟫ - ⟪↑ψ, H ↑ψ⟫ * ⟪v, ↑ψ⟫) = 0
  linarith

include hc hs hπ in
theorem galerkin {H} (hH : Deg g 4 H) (sH : star H = H) (co : ∀ v, nrm π g 1 v ≤ ⟪v, π H v⟫)
    (gen : ∀ a, ∃ k : ℕ, Deg g k a) (F : ℕ → Submodule ℝ V) [∀ n, FiniteDimensional ℝ (F n)]
    (Ω : V) (hΩ : ∀ n, Ω ∈ F n) (h1 : ‖Ω‖ = 1) (inv : ∀ k n, ∀ v ∈ F n, π (wrap g 1 k) v ∈ F n)
    (app : ∀ v, ∃ φ : ℕ → V, (∀ n, φ n ∈ F n) ∧ ∀ a, Tendsto (fun n => π a (φ n)) atTop (𝓝 (π a v))) :
    ∃ ω : A →ₗ[ℝ] ℝ, ω 1 = 1 ∧ (∀ a, (∀ v, 0 ≤ ⟪v, π a v⟫) → 0 ≤ ω a) ∧ ∀ v, ω H * ⟪v, v⟫ ≤ ⟪v, π H v⟫ := by
  choose ψ hψ n1 low eig using fun n => exists_ritz (π H)
    (fun u v => by rw [real_inner_comm _ v, ← hπ, sH]) (F n) Ω (hΩ n) h1
  --> ψ : ℕ → V;  hψ : ∀ (n : ℕ), ψ n ∈ F n;  n1 : ∀ (n : ℕ), ‖ψ n‖ = 1
  --> low : ∀ (n : ℕ), ∀ v ∈ F n, ⟪ψ n, (π H) (ψ n)⟫ * ⟪v, v⟫ ≤ ⟪v, (π H) v⟫
  --> eig : ∀ (n : ℕ), ∀ v ∈ F n, ⟪v, (π H) (ψ n)⟫ = ⟪ψ n, (π H) (ψ n)⟫ * ⟪v, ψ n⟫
  have bd := moments_bounded hc hs π hπ hH sH co ψ (fun n => ⟪ψ n, π H (ψ n)⟫) ⟪Ω, π H Ω⟫ n1
    (fun n => by
      --> n : ℕ  ⊢ |⟪ψ n, (π H) (ψ n)⟫| ≤ ⟪Ω, (π H) Ω⟫
      rw [abs_of_nonneg ((nrm_nonneg π 1 _).trans (co _))]
      --> ⊢ ⟪ψ n, (π H) (ψ n)⟫ ≤ ⟪Ω, (π H) Ω⟫
      simpa [h1] using low n Ω (hΩ n))
    (fun n k => eig n _ (inv k n _ (hψ n)))
  --> bd : ∀ (k : ℕ), ∃ C, ∀ (n : ℕ), nrm π g k (ψ n) ≤ C
  let U : Ultrafilter ℕ := Ultrafilter.of atTop
  have lim : ∀ a, ∃ x, Tendsto (fun n => ⟪ψ n, π a (ψ n)⟫) U (𝓝 x) := by
    intro a
    --> a : A
    obtain ⟨k, hk⟩ := gen a
    --> k : ℕ;  hk : Deg g (↑k) a
    obtain ⟨D, h0, hD⟩ := hk.form_le hs π hπ k k (by omega)
    --> D : ℝ;  h0 : 0 ≤ D;  hD : ∀ (u v : V), |⟪u, (π a) v⟫| ≤ D * (nrm π g k u + nrm π g k v)
    obtain ⟨C, hC⟩ := bd k
    --> C : ℝ;  hC : ∀ (n : ℕ), nrm π g k (ψ n) ≤ C
    obtain ⟨x, -, hx⟩ := (isCompact_Icc (a := -(D * (C + C))) (b := D * (C + C))).ultrafilter_le_nhds'
      (U.map fun n => ⟪ψ n, π a (ψ n)⟫) (Ultrafilter.mem_map.2 (univ_mem' fun n =>
        abs_le.1 ((hD _ _).trans (mul_le_mul_of_nonneg_left (add_le_add (hC n) (hC n)) h0))))
    --> x : ℝ;  hx : ↑(Ultrafilter.map (fun n => ⟪ψ n, (π a) (ψ n)⟫) U) ≤ 𝓝 x
    exact ⟨x, hx⟩
  choose ω hω using lim
  --> ω : A → ℝ;  hω : ∀ (a : A), Tendsto (fun n => ⟪ψ n, (π a) (ψ n)⟫) (↑U) (𝓝 (ω a))
  refine ⟨⟨⟨ω, fun a b => tendsto_nhds_unique (hω _) ?_⟩, fun c a => tendsto_nhds_unique (hω _) ?_⟩,
    tendsto_nhds_unique (hω _) ?_, fun a h => ge_of_tendsto' (hω a) fun n => h _, fun v => ?_⟩
  --> a b : A  ⊢ Tendsto (fun n => ⟪ψ n, (π (a + b)) (ψ n)⟫) (↑U) (𝓝 (ω a + ω b))
  · simpa [inner_add_right] using (hω a).add (hω b)
  --> c : ℝ;  a : A
  --> ⊢ Tendsto (fun n => ⟪ψ n, (π (c • a)) (ψ n)⟫) (↑U) (𝓝 ((RingHom.id ℝ) c • { toFun := ω, map_add' := ⋯ }.toFun a))
  · simpa [inner_smul_right] using (hω a).const_mul c
  --> ⊢ Tendsto (fun n => ⟪ψ n, (π 1) (ψ n)⟫) (↑U) (𝓝 1)
  · simp [n1]
  --> v : V  ⊢ { toFun := ω, map_add' := ⋯, map_smul' := ⋯ } H * ⟪v, v⟫ ≤ ⟪v, (π H) v⟫
  · obtain ⟨φ, hφ, h⟩ := app v
    --> φ : ℕ → V;  hφ : ∀ (n : ℕ), φ n ∈ F n
    --> h : ∀ (a : A), Tendsto (fun n => (π a) (φ n)) atTop (𝓝 ((π a) v))
    have a : Tendsto φ U (𝓝 v) := by simpa using (h 1).mono_left (Ultrafilter.of_le _)
    exact le_of_tendsto_of_tendsto' ((hω H).mul (a.inner a)) (a.inner ((h H).mono_left (Ultrafilter.of_le _)))
      fun n => low n _ (hφ n)

end Degree

section Fock
variable {V : Type} [NormedAddCommGroup V] [InnerProductSpace ℝ V] {ι : Type} [Fintype ι]

/-- The states with fewer than `n` quanta. -/
def fock (c : ι → Module.End ℝ V) (Ω : V) : ℕ → Submodule ℝ V
  | 0 => ⊥
  | n + 1 => (ℝ ∙ Ω) ⊔ ⨆ i, (fock c Ω n).map (c i)

variable {c : ι → Module.End ℝ V} {Ω : V}

instance fock_fin (n) : FiniteDimensional ℝ (fock c Ω n) := by
  induction n with
  --> ⊢ FiniteDimensional ℝ ↥(fock c Ω 0)
  | zero => rw [fock]; /-> ⊢ FiniteDimensional ℝ ↥⊥ -/ infer_instance
  --> h : FiniteDimensional ℝ ↥(fock c Ω n)  ⊢ FiniteDimensional ℝ ↥(fock c Ω (n + 1))
  | succ n h => rw [fock]; /-> ⊢ FiniteDimensional ℝ ↥(ℝ ∙ Ω ⊔ ⨆ i, Submodule.map (c i) (fock c Ω n)) -/ infer_instance

lemma fock_vac (n) : Ω ∈ fock c Ω (n + 1) := Submodule.mem_sup_left (Submodule.mem_span_singleton_self _)

lemma fock_up {n v} (i) (h : v ∈ fock c Ω n) : c i v ∈ fock c Ω (n + 1) :=
  Submodule.mem_sup_right (Submodule.mem_iSup_of_mem i ⟨v, h, rfl⟩)

lemma fock_le {n} {S : Submodule ℝ V} (h0 : Ω ∈ S) (h : ∀ i, ∀ v ∈ fock c Ω n, c i v ∈ S) : fock c Ω (n + 1) ≤ S :=
  sup_le ((Submodule.span_singleton_le_iff_mem _ _).2 h0) (iSup_le fun i => Submodule.map_le_iff_le_comap.2 (h i))

lemma fock_mono : Monotone (fock c Ω) := by
  refine monotone_nat_of_le_succ fun n => ?_
  --> n : ℕ  ⊢ fock c Ω n ≤ fock c Ω (n + 1)
  induction n with
  --> ⊢ fock c Ω 0 ≤ fock c Ω (0 + 1)
  | zero => exact bot_le
  --> h : fock c Ω n ≤ fock c Ω (n + 1)  ⊢ fock c Ω (n + 1) ≤ fock c Ω (n + 1 + 1)
  | succ n h => exact fock_le (fock_vac _) fun i v hv => fock_up i (h hv)

lemma fock_down (b : Module.End ℝ V) (h0 : b Ω = 0) (h : ∀ i, ∃ x : ℝ, ∀ v, b (c i v) = c i (b v) + x • v) (n) :
    fock c Ω (n + 1) ≤ (fock c Ω n).comap b := by
  induction n with
  --> ⊢ fock c Ω (0 + 1) ≤ Submodule.comap b (fock c Ω 0)
  | zero => exact fock_le (by simp [h0]) fun i v hv => by simp [show v = 0 from hv]
  | succ n ih =>
    --> ih : fock c Ω (n + 1) ≤ Submodule.comap b (fock c Ω n)
    --> ⊢ fock c Ω (n + 1 + 1) ≤ Submodule.comap b (fock c Ω (n + 1))
    refine fock_le (by simp [h0]) fun i v hv => ?_
    --> i : ι;  v : V;  hv : v ∈ fock c Ω (n + 1)  ⊢ (c i) v ∈ Submodule.comap b (fock c Ω (n + 1))
    obtain ⟨x, e⟩ := h i
    --> x : ℝ;  e : ∀ (v : V), b ((c i) v) = (c i) (b v) + x • v
    rw [Submodule.mem_comap, e]
    --> ⊢ (c i) (b v) + x • v ∈ fock c Ω (n + 1)
    exact add_mem (fock_up i (ih hv)) (Submodule.smul_mem _ _ hv)

end Fock

/-- Positions and derivatives acting on a space in which the Hermite functions are dense. -/
structure Weyl (A V ι : Type) [Ring A] [Algebra ℝ A] [StarRing A] [NormedAddCommGroup V] [InnerProductSpace ℝ V]
    [Fintype ι] [DecidableEq ι] where
  π : A →ₐ[ℝ] Module.End ℝ V
  x : ι → A
  d : ι → A
  adj : ∀ a u v, ⟪u, π (star a) v⟫ = ⟪π a u, v⟫
  sx : ∀ i, star (x i) = x i
  sd : ∀ i, star (d i) = -d i
  xx : ∀ i j, x i * x j = x j * x i
  dd : ∀ i j, d i * d j = d j * d i
  dx : ∀ i j, d i * x j = x j * d i + (if i = j then 1 else 0 : ℝ) • 1
  gen : ∀ a, ∃ k : ℕ, Deg (Sum.elim x d) k a
  Ω : V
  Ω1 : ‖Ω‖ = 1
  vac : ∀ i, π (x i + d i) Ω = 0
  dense : ∀ S : Submodule ℝ V, Ω ∈ S → (∀ i, ∀ v ∈ S, π (x i) v ∈ S) → Dense (S : Set V)

theorem Weyl.ground {A V ι : Type} [Ring A] [Algebra ℝ A] [StarRing A] [StarModule ℝ A] [NormedAddCommGroup V]
    [InnerProductSpace ℝ V] [Fintype ι] [DecidableEq ι] (W : Weyl A V ι) {H : A}
    (hH : Deg (Sum.elim W.x W.d) 4 H) (sH : star H = H) (co : ∀ v, nrm W.π (Sum.elim W.x W.d) 1 v ≤ ⟪v, W.π H v⟫) :
    ∃ ω : A →ₗ[ℝ] ℝ, ω 1 = 1 ∧ (∀ a, (∀ v, 0 ≤ ⟪v, W.π a v⟫) → 0 ≤ ω a) ∧ ∀ v, ω H * ⟪v, v⟫ ≤ ⟪v, W.π H v⟫ := by
  let b i := W.π (W.x i + W.d i)
  let c i := W.π (W.x i - W.d i)
  let F := fock c W.Ω
  have ex : ∀ i v, W.π (W.x i) v = (1 / 2 : ℝ) • (b i v + c i v) := fun i v => by simp [b, c]; /-> i : ι;  v : V  ⊢ (W.π (W.x i)) v = 2⁻¹ • (W.π (W.x i)) v + 2⁻¹ • (W.π (W.x i)) v -/ module
  have ed : ∀ i v, W.π (W.d i) v = (1 / 2 : ℝ) • (b i v - c i v) := fun i v => by simp [b, c]; /-> i : ι;  v : V  ⊢ (W.π (W.d i)) v = 2⁻¹ • (W.π (W.d i)) v + 2⁻¹ • (W.π (W.d i)) v -/ module
  have bc : ∀ i u v, ⟪b i u, v⟫ = ⟪u, c i v⟫ := fun i u v => by
    --> i : ι;  u v : V  ⊢ ⟪(b i) u, v⟫ = ⟪u, (c i) v⟫
    rw [← W.adj, star_add, W.sx, W.sd, ← sub_eq_add_neg]
  have cb : ∀ i u v, ⟪c i u, v⟫ = ⟪u, b i v⟫ := fun i u v => by rw [real_inner_comm, ← bc, real_inner_comm]
  have down : ∀ i n, ∀ v ∈ F (n + 1), b i v ∈ F n := fun i => fock_down (b i) (W.vac i) fun j => by
    --> i j : ι  ⊢ ∃ x, ∀ (v : V), (b i) ((c j) v) = (c j) ((b i) v) + x • v
    have : (W.x i + W.d i) * (W.x j - W.d j) = (W.x j - W.d j) * (W.x i + W.d i)
        + ((if i = j then 1 else 0 : ℝ) + (if j = i then 1 else 0 : ℝ)) • 1 := by
      simp only [mul_add, add_mul, mul_sub, sub_mul, W.dx, W.xx i j, W.dd i j]; /-> ⊢ W.x j * W.x i + (W.x j * W.d i + (if i = j then 1 else 0) • 1) - (W.x i * W.d j + W.d j * W.d i) = W.x j * W.x i - (W.x i * W.d j + (if j = i then 1 else 0) • 1) + (W.x j * W.d i - W.d j * W.d i) + … -/ module
    refine ⟨(if i = j then 1 else 0 : ℝ) + (if j = i then 1 else 0 : ℝ), fun v => ?_⟩
    --> v : V  ⊢ (b i) ((c j) v) = (c j) ((b i) v) + ((if i = j then 1 else 0) + if j = i then 1 else 0) • v
    have := congrArg (fun a => W.π a v) this
    --> this : (W.π ((W.x i + W.d i) * (W.x j - W.d j))) v = (W.π ((W.x j - W.d j) * (W.x i + W.d i) + …)) v
    beta_reduce at this
    rw [map_add W.π (_ * _), map_mul, map_mul, map_smul, map_one] at this
    --> this : (W.π (W.x i + W.d i) * W.π (W.x j - W.d j)) v = (W.π (W.x j - W.d j) * W.π (W.x i + W.d i) + …) v
    exact this
  let P n := (F n).starProjection
  have mem : ∀ n v, P n v ∈ F n := fun n v => Submodule.starProjection_apply_mem _ _
  have Pb : ∀ i n v, P n (b i v) = b i (P (n + 1) v) := fun i n v =>
    Submodule.eq_starProjection_of_mem_of_inner_eq_zero (down i n _ (mem _ _)) fun w hw => by
      --> i : ι;  n : ℕ;  v w : V;  hw : w ∈ F n  ⊢ ⟪(b i) v - (b i) ((P (n + 1)) v), w⟫ = 0
      rw [← map_sub, bc]; /-> ⊢ ⟪v - (P (n + 1)) v, (c i) w⟫ = 0 -/ exact Submodule.starProjection_inner_eq_zero _ _ (fock_up i hw)
  have Pc : ∀ i n v, P (n + 1) (c i v) = c i (P n v) := fun i n v =>
    Submodule.eq_starProjection_of_mem_of_inner_eq_zero (fock_up i (mem _ _)) fun w hw => by
      --> i : ι;  n : ℕ;  v w : V;  hw : w ∈ F (n + 1)  ⊢ ⟪(c i) v - (c i) ((P n) v), w⟫ = 0
      rw [← map_sub, cb]; /-> ⊢ ⟪v - (P n) v, (b i) w⟫ = 0 -/ exact Submodule.starProjection_inner_eq_zero _ _ (down i n _ hw)
  have conv : ∀ v, Tendsto (fun n => P n v) atTop (𝓝 v) := fun v => by
    --> v : V  ⊢ Tendsto (fun n => (P n) v) atTop (𝓝 v)
    refine Submodule.starProjection_tendsto_self F fock_mono v fun w _ => W.dense (⨆ n, F n)
      (Submodule.mem_iSup_of_mem 1 (fock_vac 0)) (fun i v hv => ?_) w
    --> w : V;  x✝ : w ∈ ⊤;  i : ι;  hv : v ∈ ⨆ n, F n  ⊢ (W.π (W.x i)) v ∈ ⨆ n, F n
    obtain ⟨n, hn⟩ := (Submodule.mem_iSup_of_directed F fock_mono.directed_le).1 hv
    --> n : ℕ;  hn : v ∈ F n
    rw [ex]
    --> ⊢ (1 / 2) • ((b i) v + (c i) v) ∈ ⨆ n, F n
    exact Submodule.smul_mem _ _ (add_mem (Submodule.mem_iSup_of_mem n (down i n _ (fock_mono n.le_succ hn)))
      (Submodule.mem_iSup_of_mem (n + 1) (fock_up i hn)))
  have all : ∀ k a, Deg (Sum.elim W.x W.d) k a → ∀ v, Tendsto (fun n => W.π a (P n v)) atTop (𝓝 (W.π a v)) := by
    intro k a h
    --> k : ℤ;  a : A;  h : Deg (Sum.elim W.x W.d) k a
    induction h with
    --> ⊢ ∀ (v : V), Tendsto (fun n => (W.π 0) ((P n) v)) atTop (𝓝 ((W.π 0) v))
    | zero => simp
    --> a✝ : 0 ≤ k✝  ⊢ ∀ (v : V), Tendsto (fun n => (W.π 1) ((P n) v)) atTop (𝓝 ((W.π 1) v))
    | one => simpa using conv
    --> a✝¹ : Deg (Sum.elim W.x W.d) k✝ a✝²;  a✝ : Deg (Sum.elim W.x W.d) k✝ b✝
    --> i : ∀ (v : V), Tendsto (fun n => (W.π a✝²) ((P n) v)) atTop (𝓝 ((W.π a✝²) v))
    --> j : ∀ (v : V), Tendsto (fun n => (W.π b✝) ((P n) v)) atTop (𝓝 ((W.π b✝) v))
    --> ⊢ ∀ (v : V), Tendsto (fun n => (W.π (a✝² + b✝)) ((P n) v)) atTop (𝓝 ((W.π (a✝² + b✝)) v))
    | add _ _ i j => intro v; simpa using (i v).add (j v)
    --> ex : ∀ (i : ι) (v : V), (W.π (W.x i)) v = (1 / 2) • ((b i) v + (c✝ i) v)
    --> ed : ∀ (i : ι) (v : V), (W.π (W.d i)) v = (1 / 2) • ((b i) v - (c✝ i) v)
    --> bc : ∀ (i : ι) (u v : V), ⟪(b i) u, v⟫ = ⟪u, (c✝ i) v⟫
    --> cb : ∀ (i : ι) (u v : V), ⟪(c✝ i) u, v⟫ = ⟪u, (b i) v⟫
    --> Pc : ∀ (i : ι) (n : ℕ) (v : V), (P (n + 1)) ((c✝ i) v) = (c✝ i) ((P n) v);  c : ℝ
    --> a✝ : Deg (Sum.elim W.x W.d) k✝ a✝¹
    --> i : ∀ (v : V), Tendsto (fun n => (W.π a✝¹) ((P n) v)) atTop (𝓝 ((W.π a✝¹) v))
    --> ⊢ ∀ (v : V), Tendsto (fun n => (W.π (c • a✝¹)) ((P n) v)) atTop (𝓝 ((W.π (c • a✝¹)) v))
    | smul c _ i => intro v; simpa using (i v).const_smul c
    | @gen _ _ a i _ _ h =>
      --> i : ι ⊕ ι;  a✝¹ : Deg (Sum.elim W.x W.d) k✝ a;  a✝ : k✝ + 1 ≤ l✝
      --> h : ∀ (v : V), Tendsto (fun n => (W.π a) ((P n) v)) atTop (𝓝 ((W.π a) v))
      --> ⊢ ∀ (v : V), Tendsto (fun n => (W.π (a * Sum.elim W.x W.d i)) ((P n) v)) atTop (𝓝 ((W.π (a * Sum.elim W.x W.d i)) v))
      intro v
      --> v : V
      have h1 := h
      --> h1 : ∀ (v : V), Tendsto (fun n => (W.π a) ((P n) v)) atTop (𝓝 ((W.π a) v))
      have hb i := h (b i v)
      --> hb : ∀ (i : ι), Tendsto (fun n => (W.π a) ((P n) ((b i) v))) atTop (𝓝 ((W.π a) ((b i) v)))
      have hc i := (tendsto_add_atTop_iff_nat 2).2 (h (c i v))
      --> hc : ∀ (i : ι), Tendsto (fun n => (W.π a) ((P (n + 2)) ((c i) v))) atTop (𝓝 ((W.π a) ((c i) v)))
      simp only [Pb, Pc] at hb hc
      --> hb : ∀ (i : ι), Tendsto (fun n => (W.π a) ((b i) ((P (n + 1)) v))) atTop (𝓝 ((W.π a) ((b i) v)))
      --> hc : ∀ (i : ι), Tendsto (fun n => (W.π a) ((c i) ((P (n + 1)) v))) atTop (𝓝 ((W.π a) ((c i) v)))
      rw [← tendsto_add_atTop_iff_nat 1]
      --> ⊢ Tendsto (fun n => (W.π (a * Sum.elim W.x W.d i)) ((P (n + 1)) v)) atTop (𝓝 ((W.π (a * Sum.elim W.x W.d i)) v))
      rcases i with i | i
      --> i : ι
      --> ⊢ Tendsto (fun n => (W.π (a * Sum.elim W.x W.d (Sum.inl i))) ((P (n + 1)) v)) atTop (𝓝 ((W.π (a * Sum.elim W.x W.d (Sum.inl i))) v))
      · simpa only [map_mul, Module.End.mul_apply, Sum.elim_inl, ex, map_smul, map_add] using ((hb i).add (hc i)).const_smul (1 / 2 : ℝ)
      --> i : ι
      --> ⊢ Tendsto (fun n => (W.π (a * Sum.elim W.x W.d (Sum.inr i))) ((P (n + 1)) v)) atTop (𝓝 ((W.π (a * Sum.elim W.x W.d (Sum.inr i))) v))
      · simpa only [map_mul, Module.End.mul_apply, Sum.elim_inr, ed, map_smul, map_sub] using ((hb i).sub (hc i)).const_smul (1 / 2 : ℝ)
  have inv : ∀ k n, ∀ v ∈ F n, W.π (wrap (Sum.elim W.x W.d) 1 k) v ∈ F n := by
    intro k
    --> k : ℕ  ⊢ ∀ (n : ℕ), ∀ v ∈ F n, (W.π (wrap (Sum.elim W.x W.d) 1 k)) v ∈ F n
    induction k with
    --> ⊢ ∀ (n : ℕ), ∀ v ∈ F n, (W.π (wrap (Sum.elim W.x W.d) 1 0)) v ∈ F n
    | zero => simp [wrap]
    | succ k h =>
      --> h : ∀ (n : ℕ), ∀ v ∈ F n, (W.π (wrap (Sum.elim W.x W.d) 1 k)) v ∈ F n
      --> ⊢ ∀ (n : ℕ), ∀ v ∈ F n, (W.π (wrap (Sum.elim W.x W.d) 1 (k + 1))) v ∈ F n
      rintro (_ | n) v hv
      --> v : V;  hv : v ∈ F 0  ⊢ (W.π (wrap (Sum.elim W.x W.d) 1 (k + 1))) v ∈ F 0
      · simp [show v = 0 from hv]
      --> n : ℕ;  v : V;  hv : v ∈ F (n + 1)  ⊢ (W.π (wrap (Sum.elim W.x W.d) 1 (k + 1))) v ∈ F (n + 1)
      rw [wrap, Fintype.sum_sum_type, ← Finset.sum_add_distrib, map_add, map_sum, LinearMap.add_apply, LinearMap.sum_apply]
      --> ⊢ (W.π (wrap (Sum.elim W.x W.d) 1 k)) v + ∑ d, (W.π (star (Sum.elim W.x W.d (Sum.inl d)) * wrap (Sum.elim W.x W.d) 1 k * Sum.elim W.x W.d (Sum.inl d) + star (Sum.elim W.x W.d (Sum.inr d)) * wrap (Sum.elim W.x W.d) 1 k * Sum.elim W.x W.d (Sum.inr d))) v ∈ F (n + 1)
      refine add_mem (h _ _ hv) (sum_mem fun i _ => ?_)
      --> i : ι;  x✝ : i ∈ Finset.univ
      --> ⊢ (W.π (star (Sum.elim W.x W.d (Sum.inl i)) * wrap (Sum.elim W.x W.d) 1 k * Sum.elim W.x W.d (Sum.inl i) + star (Sum.elim W.x W.d (Sum.inr i)) * wrap (Sum.elim W.x W.d) 1 k * Sum.elim W.x W.d (Sum.inr i))) v ∈ F (n + 1)
      convert (F (n + 1)).smul_mem (1 / 2 : ℝ) (add_mem (fock_up i (h _ _ (down i _ _ hv))) (down i _ _ (h _ _ (fock_up i hv)))) using 1
      --> ⊢ … = (1 / 2) • ((c i) ((W.π (wrap (Sum.elim W.x W.d) 1 k)) ((b i) v)) + (b i) ((W.π (wrap (Sum.elim W.x W.d) 1 k)) ((c i) v)))
      simp only [Sum.elim_inl, Sum.elim_inr, W.sx, W.sd, map_add, map_mul, map_neg, LinearMap.add_apply,
        LinearMap.neg_apply, Module.End.mul_apply, ex, ed, map_smul, map_sub]
      module
  refine galerkin ?_ ?_ W.π W.adj hH sH co W.gen (fun n => F (n + 1)) W.Ω fock_vac W.Ω1 (fun k n => inv k _)
    fun v => ⟨fun n => P (n + 1) v, fun n => mem _ _, fun a => ?_⟩
  --> ⊢ ∀ (i j : ι ⊕ ι), ∃ c, Sum.elim W.x W.d i * Sum.elim W.x W.d j = Sum.elim W.x W.d j * Sum.elim W.x W.d i + c • 1
  · rintro (i | i) (j | j)
    --> i j : ι
    --> ⊢ ∃ c, Sum.elim W.x W.d (Sum.inl i) * Sum.elim W.x W.d (Sum.inl j) = Sum.elim W.x W.d (Sum.inl j) * Sum.elim W.x W.d (Sum.inl i) + c • 1
    · exact ⟨0, by simp [W.xx i j]⟩
    --> i j : ι
    --> ⊢ ∃ c, Sum.elim W.x W.d (Sum.inl i) * Sum.elim W.x W.d (Sum.inr j) = Sum.elim W.x W.d (Sum.inr j) * Sum.elim W.x W.d (Sum.inl i) + c • 1
    · exact ⟨-(if j = i then 1 else 0 : ℝ), by simp only [Sum.elim_inl, Sum.elim_inr, W.dx]; /-> ⊢ W.x i * W.d j = W.x i * W.d j + (if j = i then 1 else 0) • 1 + (-if j = i then 1 else 0) • 1 -/ module⟩
    --> i j : ι
    --> ⊢ ∃ c, Sum.elim W.x W.d (Sum.inr i) * Sum.elim W.x W.d (Sum.inl j) = Sum.elim W.x W.d (Sum.inl j) * Sum.elim W.x W.d (Sum.inr i) + c • 1
    · exact ⟨_, W.dx i j⟩
    --> i j : ι
    --> ⊢ ∃ c, Sum.elim W.x W.d (Sum.inr i) * Sum.elim W.x W.d (Sum.inr j) = Sum.elim W.x W.d (Sum.inr j) * Sum.elim W.x W.d (Sum.inr i) + c • 1
    · exact ⟨0, by simp [W.dd i j]⟩
  --> ⊢ ∀ (i : ι ⊕ ι), ∃ c, star (Sum.elim W.x W.d i) = c • Sum.elim W.x W.d i
  · rintro (i | i)
    --> i : ι  ⊢ ∃ c, star (Sum.elim W.x W.d (Sum.inl i)) = c • Sum.elim W.x W.d (Sum.inl i)
    · exact ⟨1, by simp [W.sx]⟩
    --> i : ι  ⊢ ∃ c, star (Sum.elim W.x W.d (Sum.inr i)) = c • Sum.elim W.x W.d (Sum.inr i)
    · exact ⟨-1, by simp [W.sd]⟩
  --> v : V;  a : A  ⊢ Tendsto (fun n => (W.π a) ((fun n => (P (n + 1)) v) n)) atTop (𝓝 ((W.π a) v))
  · obtain ⟨k, hk⟩ := W.gen a
    --> k : ℕ;  hk : Deg (Sum.elim W.x W.d) (↑k) a
    exact (tendsto_add_atTop_iff_nat 1).2 (all k a hk v)

end FPUT
end

/-! # Schwartz space: the Hermite functions are dense, and so are the compactly supported functions -/
noncomputable section
namespace FPUT
open Filter Topology MeasureTheory
open scoped RealInnerProductSpace SchwartzMap

variable {N : ℕ}

@[fun_prop] lemma temp_coord (i : Fin N) : (fun x : Fin N → ℝ => x i).HasTemperateGrowth :=
  (ContinuousLinearMap.proj (R := ℝ) (φ := fun _ : Fin N => ℝ) i).hasTemperateGrowth

lemma temp_cos : Real.cos.HasTemperateGrowth :=
  ⟨Real.contDiff_cos, fun n => ⟨0, 1, fun x => by
    --> ⊢ ‖iteratedFDeriv ℝ n Real.cos x‖ ≤ 1 * (1 + ‖x‖) ^ 0
    simpa [norm_iteratedFDeriv_eq_norm_iteratedDeriv] using Real.abs_iteratedDeriv_cos_le_one n x⟩⟩

lemma temp_sin : Real.sin.HasTemperateGrowth :=
  ⟨Real.contDiff_sin, fun n => ⟨0, 1, fun x => by
    --> ⊢ ‖iteratedFDeriv ℝ n Real.sin x‖ ≤ 1 * (1 + ‖x‖) ^ 0
    simpa [norm_iteratedFDeriv_eq_norm_iteratedDeriv] using Real.abs_iteratedDeriv_sin_le_one n x⟩⟩

lemma gauss_beats {c : ℝ} (hc : 0 < c) (m : ℝ) (x : Fin N → ℝ) : m * ‖x‖ + -c * ∑ i, x i ^ 2 ≤ m ^ 2 / c := by
  have : ‖x‖ ^ 2 ≤ ∑ i, x i ^ 2 := by
    rw [← Real.le_sqrt (norm_nonneg _) (by positivity), pi_norm_le_iff_of_nonneg (by positivity)]
    --> ⊢ ∀ (i : Fin N), ‖x i‖ ≤ √(∑ i, x i ^ 2)
    exact fun i => Real.abs_le_sqrt (Finset.single_le_sum (fun i _ => sq_nonneg (x i)) (Finset.mem_univ i))
  rw [le_div_iff₀ hc]
  --> ⊢ (m * ‖x‖ + -c * ∑ i, x i ^ 2) * c ≤ m ^ 2
  nlinarith [sq_nonneg (m - 2 * c * ‖x‖), mul_le_mul_of_nonneg_left this (sq_nonneg c), sq_nonneg m]

lemma exists_gauss (N) {c : ℝ} (hc : 0 < c) : ∃ G : 𝓢(Fin N → ℝ, ℝ), ∀ x, G x = Real.exp (-c * ∑ i, x i ^ 2) := by
  have hf : (fun x : Fin N → ℝ => -c * ∑ i, x i ^ 2).HasTemperateGrowth := by fun_prop
  refine ⟨⟨Real.exp ∘ _, Real.contDiff_exp.comp hf.1, fun k n => ?_⟩, fun _ => rfl⟩
  --> k n : ℕ
  --> ⊢ ∃ C, ∀ (x : Fin N → ℝ), ‖x‖ ^ k * ‖iteratedFDeriv ℝ n (Real.exp ∘ fun x => -c * ∑ i, x i ^ 2) x‖ ≤ C
  obtain ⟨l, C, h0, h⟩ := hf.norm_iteratedFDeriv_le_uniform n
  --> l : ℕ;  C : ℝ;  h0 : 0 ≤ C
  --> h : ∀ N_1 ≤ n, ∀ (x : Fin N → ℝ), ‖iteratedFDeriv ℝ N_1 (fun x => -c * ∑ i, x i ^ 2) x‖ ≤ C * (1 + ‖x‖) ^ l
  refine ⟨n.factorial * (C + 1) ^ n * Real.exp ((k + l * n : ℕ) ^ 2 / c), fun x => ?_⟩
  --> x : Fin N → ℝ  ⊢ … ≤ ↑n.factorial * (C + 1) ^ n * Real.exp (↑(k + l * n) ^ 2 / c)
  have e : 1 + ‖x‖ ≤ Real.exp ‖x‖ := by linarith [Real.add_one_le_exp ‖x‖]
  have := norm_iteratedFDeriv_comp_le (n := n) Real.contDiff_exp hf.1 (mod_cast le_top) x
    (C := Real.exp (-c * ∑ i, x i ^ 2)) (D := (C + 1) * Real.exp ‖x‖ ^ l)
    (fun i _ => by simp [norm_iteratedFDeriv_eq_norm_iteratedDeriv, iteratedDeriv_eq_iterate, Real.iter_deriv_exp])
    (fun i h1 h2 => (h i h2 x).trans (le_trans (by gcongr; /-> i : ℕ;  h1 : 1 ≤ i;  h2 : i ≤ n  ⊢ C ≤ C + 1 -/ linarith)
      (le_self_pow₀ (one_le_mul_of_one_le_of_one_le (by linarith) (one_le_pow₀ (by simp))) (by omega))))
  --> this : ‖iteratedFDeriv ℝ n (Real.exp ∘ fun x => -c * ∑ i, x i ^ 2) x‖ ≤ ↑n.factorial * Real.exp (-c * ∑ i, x i ^ 2) * ((C + 1) * Real.exp ‖x‖ ^ l) ^ n
  calc _ ≤ Real.exp ‖x‖ ^ k * (n.factorial * Real.exp (-c * ∑ i, x i ^ 2) * ((C + 1) * Real.exp ‖x‖ ^ l) ^ n) := by
        gcongr; /-> ⊢ ‖x‖ ≤ Real.exp ‖x‖ -/ linarith
    _ = n.factorial * (C + 1) ^ n * Real.exp ((k + l * n : ℕ) * ‖x‖ + -c * ∑ i, x i ^ 2) := by
        rw [Real.exp_add, Real.exp_nat_mul, mul_pow]; /-> ⊢ Real.exp ‖x‖ ^ k * (… * ((C + 1) ^ n * (Real.exp ‖x‖ ^ l) ^ n)) = ↑n.factorial * (C + 1) ^ n * (Real.exp ‖x‖ ^ (k + l * n) * Real.exp (-c * ∑ i, x i ^ 2)) -/ ring
    _ ≤ _ := by gcongr; /-> ⊢ ↑(k + l * n) * ‖x‖ + -c * ∑ i, x i ^ 2 ≤ ↑(k + l * n) ^ 2 / c -/ exact gauss_beats hc _ x

lemma fourier_unique {g : (Fin N → ℝ) → ℝ} (hg : Integrable g)
    (h : ∀ L : StrongDual ℝ (Fin N → ℝ), ∫ x, g x • Complex.exp (L x * Complex.I) = 0) : g =ᵐ[volume] 0 := by
  have hn : Integrable fun x => -g x := hg.neg
  have := isFiniteMeasure_withDensity_ofReal hg.2
  --> this : IsFiniteMeasure (volume.withDensity fun x => ENNReal.ofReal (g x))
  have := isFiniteMeasure_withDensity_ofReal hn.2
  --> this : IsFiniteMeasure (volume.withDensity fun x => ENNReal.ofReal (-g x))
  have e : volume.withDensity (fun x => ENNReal.ofReal (g x)) = volume.withDensity fun x => ENNReal.ofReal (-g x) := by
    refine Measure.ext_of_charFunDual (funext fun L => ?_)
    --> L : StrongDual ℝ (Fin N → ℝ)
    --> ⊢ charFunDual … L = charFunDual (volume.withDensity fun x => ENNReal.ofReal (-g x)) L
    have i : ∀ {g : (Fin N → ℝ) → ℝ}, Integrable g → Integrable fun x => max (g x) 0 • Complex.exp (L x * Complex.I) :=
      fun hg => hg.pos_part.smul_bdd 1 (by fun_prop) (.of_forall fun x => by simp)
    rw [charFunDual_apply, charFunDual_apply,
      integral_withDensity_eq_integral_toReal_smul₀ hg.aemeasurable.ennreal_ofReal (by simp),
      integral_withDensity_eq_integral_toReal_smul₀ hn.aemeasurable.ennreal_ofReal (by simp), ← sub_eq_zero]
    --> ⊢ (∫ (x : Fin N → ℝ), (ENNReal.ofReal (g x)).toReal • Complex.exp (↑(L x) * Complex.I)) - ∫ (x : Fin N → ℝ), (ENNReal.ofReal (-g x)).toReal • Complex.exp (↑(L x) * Complex.I) = 0
    simp only [ENNReal.toReal_ofReal']
    --> ⊢ (∫ (x : Fin N → ℝ), max (g x) 0 • Complex.exp (↑(L x) * Complex.I)) - ∫ (x : Fin N → ℝ), max (-g x) 0 • Complex.exp (↑(L x) * Complex.I) = 0
    rw [← integral_sub (i hg) (i hn)]
    --> ⊢ ∫ (a : Fin N → ℝ), max (g a) 0 • Complex.exp (↑(L a) * Complex.I) - max (-g a) 0 • Complex.exp (↑(L a) * Complex.I) ∂volume = 0
    simpa only [← sub_smul, max_zero_sub_max_neg_zero_eq_self] using h L
  filter_upwards [(withDensity_eq_iff_of_sigmaFinite hg.aemeasurable.ennreal_ofReal hn.aemeasurable.ennreal_ofReal).1 e] with x hx
  --> x : Fin N → ℝ;  hx : ENNReal.ofReal (g x) = ENNReal.ofReal (-g x)  ⊢ g x = 0 x
  have := congrArg ENNReal.toReal hx
  --> this : (ENNReal.ofReal (g x)).toReal = (ENNReal.ofReal (-g x)).toReal
  rwa [ENNReal.toReal_ofReal', ENNReal.toReal_ofReal', ← sub_eq_zero, max_zero_sub_max_neg_zero_eq_self] at this

lemma fourier_zero {g L : (Fin N → ℝ) → ℝ} (hg : AEStronglyMeasurable g volume) (hL : Continuous L)
    (int : Integrable fun x => ‖g x‖ * Real.exp ‖L x‖) (h : ∀ n : ℕ, ∫ x, g x * L x ^ n = 0) :
    ∫ x, g x • Complex.exp (L x * Complex.I) = 0 := by
  have e : ∀ x, HasSum (fun n : ℕ => ‖g x‖ * (‖L x‖ ^ n / n.factorial)) (‖g x‖ * Real.exp ‖L x‖) := fun x =>
    HasSum.mul_left _ (by rw [Real.exp_eq_exp_ℝ]; /-> x : Fin N → ℝ  ⊢ HasSum (fun n => ‖L x‖ ^ n / ↑n.factorial) (NormedSpace.exp ‖L x‖) -/ exact NormedSpace.expSeries_div_hasSum_exp _)
  have e' : ∀ x, HasSum (fun n : ℕ => g x • ((L x * Complex.I) ^ n / n.factorial)) (g x • Complex.exp (L x * Complex.I)) := fun x =>
    HasSum.const_smul _ (by rw [Complex.exp_eq_exp_ℂ]; /-> x : Fin N → ℝ  ⊢ HasSum (fun n => (↑(L x) * Complex.I) ^ n / ↑n.factorial) (NormedSpace.exp (↑(L x) * Complex.I)) -/ exact NormedSpace.expSeries_div_hasSum_exp _)
  have := hasSum_integral_of_dominated_convergence (μ := volume)
    (F := fun (n : ℕ) x => g x • ((L x * Complex.I) ^ n / n.factorial)) (fun n x => ‖g x‖ * (‖L x‖ ^ n / n.factorial))
    (fun n => hg.smul (Continuous.aestronglyMeasurable (by fun_prop))) (fun n => .of_forall fun x => by simp)
    (.of_forall fun x => (e x).summable) (by simpa only [(e _).tsum_eq] using int) (.of_forall e')
  --> this : HasSum (fun n => ∫ (a : Fin N → ℝ), g a • ((↑(L a) * Complex.I) ^ n / ↑n.factorial)) (∫ (a : Fin N → ℝ), g a • Complex.exp (↑(L a) * Complex.I))
  have z : ∀ n : ℕ, ∫ x, g x • ((L x * Complex.I) ^ n / n.factorial) = 0 := fun n => by
    --> n : ℕ  ⊢ ∫ (x : Fin N → ℝ), g x • ((↑(L x) * Complex.I) ^ n / ↑n.factorial) = 0
    have := congrArg (fun r : ℝ => r • (Complex.I ^ n / n.factorial)) (h n)
    --> this : (∫ (x : Fin N → ℝ), g x * L x ^ n) • (Complex.I ^ n / ↑n.factorial) = 0 • (Complex.I ^ n / ↑n.factorial)
    simp only [zero_smul, ← integral_smul_const] at this
    --> this : ∫ (x : Fin N → ℝ), (g x * L x ^ n) • (Complex.I ^ n / ↑n.factorial) = 0
    rw [← this]; congr 1; ext1 x; simp only [Complex.real_smul]; push_cast; /-> x : Fin N → ℝ  ⊢ ↑(g x) * ((↑(L x) * Complex.I) ^ n / ↑n.factorial) = ↑(g x) * ↑(L x) ^ n * (Complex.I ^ n / ↑n.factorial) -/ ring
  simp only [z] at this
  --> this : HasSum (fun n => 0) (∫ (a : Fin N → ℝ), g a • Complex.exp (↑(L a) * Complex.I))
  exact this.unique hasSum_zero

lemma hermite_complete {f : (Fin N → ℝ) → ℝ} (hf : MemLp f 2)
    (h : ∀ (L : StrongDual ℝ (Fin N → ℝ)) (n : ℕ), ∫ x, f x * (L x ^ n * Real.exp (-(1 / 2) * ∑ i, x i ^ 2)) = 0) :
    f =ᵐ[volume] 0 := by
  have int : ∀ {c : ℝ}, 0 < c → Integrable fun x => f x * Real.exp (-c * ∑ i, x i ^ 2) := fun hc => by
    --> c✝ : ℝ;  hc : 0 < c✝  ⊢ Integrable (fun x => f x * Real.exp (-c✝ * ∑ i, x i ^ 2)) volume
    obtain ⟨G, hG⟩ := exists_gauss N hc
    --> G : 𝓢(Fin N → ℝ, ℝ);  hG : ∀ (x : Fin N → ℝ), G x = Real.exp (-c✝ * ∑ i, x i ^ 2)
    simp only [← hG]; /-> ⊢ Integrable (fun x => f x * G x) volume -/ exact hf.integrable_mul (G.memLp 2)
  have hg := int (c := 1 / 2) (by norm_num)
  --> hg : Integrable (fun x => f x * Real.exp (-(1 / 2) * ∑ i, x i ^ 2)) volume
  refine (fourier_unique hg fun L => fourier_zero hg.1 L.continuous ?_ fun n => ?_).mono fun x hx => by simpa using hx
  --> L : StrongDual ℝ (Fin N → ℝ)
  --> ⊢ Integrable (fun x => ‖f x * Real.exp (-(1 / 2) * ∑ i, x i ^ 2)‖ * Real.exp ‖L x‖) volume
  · refine ((int (c := 1 / 4) (by norm_num)).norm.mul_const (Real.exp (‖L‖ ^ 2 / (1 / 4)))).mono'
      (hg.1.norm.mul L.continuous.norm.rexp.aestronglyMeasurable) (.of_forall fun x => ?_)
    --> x : Fin N → ℝ  ⊢ ‖…‖ ≤ ‖f x * Real.exp (-(1 / 4) * ∑ i, x i ^ 2)‖ * Real.exp (‖L‖ ^ 2 / (1 / 4))
    have := L.le_opNorm x
    --> this : ‖L x‖ ≤ ‖L‖ * ‖x‖
    simp only [norm_mul, Real.norm_eq_abs, abs_abs, Real.abs_exp, mul_assoc, ← Real.exp_add] at this ⊢
    --> this : |L x| ≤ ‖L‖ * ‖x‖
    --> ⊢ |f x| * Real.exp (-(1 / 2) * ∑ i, x i ^ 2 + |L x|) ≤ |f x| * Real.exp (-(1 / 4) * ∑ i, x i ^ 2 + ‖L‖ ^ 2 / (1 / 4))
    refine mul_le_mul_of_nonneg_left (Real.exp_le_exp.2 ?_) (abs_nonneg _)
    --> ⊢ -(1 / 2) * ∑ i, x i ^ 2 + |L x| ≤ -(1 / 4) * ∑ i, x i ^ 2 + ‖L‖ ^ 2 / (1 / 4)
    linarith [gauss_beats (c := 1 / 4) (by norm_num) ‖L‖ x]
  --> L : StrongDual ℝ (Fin N → ℝ);  n : ℕ
  --> ⊢ ∫ (x : Fin N → ℝ), f x * Real.exp (-(1 / 2) * ∑ i, x i ^ 2) * L x ^ n = 0
  · rw [← h L n]; congr 1; ext x; /-> x : Fin N → ℝ  ⊢ f x * Real.exp (-(1 / 2) * ∑ i, x i ^ 2) * L x ^ n = f x * (L x ^ n * Real.exp (-(1 / 2) * ∑ i, x i ^ 2)) -/ ring

/-- Schwartz space with the inner product of `L²`. -/
structure Space (V : Type) [NormedAddCommGroup V] [InnerProductSpace ℝ V] (N : ℕ) where
  e : V ≃ₗ[ℝ] 𝓢(Fin N → ℝ, ℝ)
  inner : ∀ u v, ⟪u, v⟫ = ∫ x, e u x * e v x

lemma inner_toLp (u v : 𝓢(Fin N → ℝ, ℝ)) : ⟪u.toLp 2 volume, v.toLp 2 volume⟫ = ∫ x, u x * v x := by
  rw [L2.inner_def]
  --> ⊢ ∫ (a : Fin N → ℝ), ⟪↑↑(u.toLp 2 volume) a, ↑↑(v.toLp 2 volume) a⟫ = ∫ (x : Fin N → ℝ), u x * v x
  refine integral_congr_ae ?_
  --> ⊢ (fun a => ⟪↑↑(u.toLp 2 volume) a, ↑↑(v.toLp 2 volume) a⟫) =ᵐ[volume] fun x => u x * v x
  filter_upwards [u.coeFn_toLp 2 volume, v.coeFn_toLp 2 volume] with x hu hv
  --> x : Fin N → ℝ;  hu : ↑↑(u.toLp 2 volume) x = u x;  hv : ↑↑(v.toLp 2 volume) x = v x
  --> ⊢ ⟪↑↑(u.toLp 2 volume) x, ↑↑(v.toLp 2 volume) x⟫ = u x * v x
  rw [hu, hv, mul_comm]; /-> ⊢ ⟪u x, v x⟫ = v x * u x -/ rfl

lemma exists_space (N) : ∃ (V : Type) (_ : NormedAddCommGroup V) (_ : InnerProductSpace ℝ V), Nonempty (Space V N) := by
  let T := (SchwartzMap.toLpCLM ℝ ℝ 2 (volume : Measure (Fin N → ℝ))).toLinearMap
  let e := LinearEquiv.ofInjective T (SchwartzMap.injective_toLp 2 volume)
  refine ⟨LinearMap.range T, inferInstance, inferInstance, e.symm, fun u v => ?_⟩
  --> u v : ↥T.range  ⊢ ⟪u, v⟫ = ∫ (x : Fin N → ℝ), (e.symm u) x * (e.symm v) x
  obtain ⟨u, rfl⟩ := e.surjective u
  --> u : 𝓢(Fin N → ℝ, ℝ)  ⊢ ⟪e u, v⟫ = ∫ (x : Fin N → ℝ), (e.symm (e u)) x * (e.symm v) x
  obtain ⟨v, rfl⟩ := e.surjective v
  --> v : 𝓢(Fin N → ℝ, ℝ)  ⊢ ⟪e u, e v⟫ = ∫ (x : Fin N → ℝ), (e.symm (e u)) x * (e.symm (e v)) x
  refine (inner_toLp u v).trans ?_
  --> ⊢ ∫ (x : Fin N → ℝ), u x * v x = ∫ (x : Fin N → ℝ), (e.symm (e u)) x * (e.symm (e v)) x
  simp [mul_comm]

namespace Space
variable {V : Type} [NormedAddCommGroup V] [InnerProductSpace ℝ V] (S : Space V N)

lemma ext {u v : V} (h : ∀ x, S.e u x = S.e v x) : u = v := S.e.injective (SchwartzMap.ext h)

lemma int (u v : V) : Integrable fun x => S.e u x * S.e v x := ((S.e u).memLp 2).integrable_mul ((S.e v).memLp 2)

def mul (g : (Fin N → ℝ) → ℝ) : Module.End ℝ V := S.e.symm.conj (SchwartzMap.smulLeftCLM ℝ g).toLinearMap

def der (i : Fin N) : Module.End ℝ V :=
  S.e.symm.conj (LineDeriv.lineDerivOpCLM ℝ 𝓢(Fin N → ℝ, ℝ) (Pi.single i 1 : Fin N → ℝ)).toLinearMap

lemma mul_apply {g : (Fin N → ℝ) → ℝ} (hg : g.HasTemperateGrowth) (v x) : S.e (S.mul g v) x = g x * S.e v x := by
  simp [mul, hg]

lemma der_eq (i v) : S.e (S.der i v) = LineDeriv.lineDerivOp (Pi.single i 1 : Fin N → ℝ) (S.e v) := by simp [der]

lemma der_apply (i v x) : S.e (S.der i v) x = fderiv ℝ (S.e v) x (Pi.single i 1) := by rw [der_eq]; /-> ⊢ (LineDeriv.lineDerivOp (Pi.single i 1) (S.e v)) x = (fderiv ℝ (⇑(S.e v)) x) (Pi.single i 1) -/ rfl

attribute [irreducible] mul der

lemma mul_adj {g : (Fin N → ℝ) → ℝ} (hg : g.HasTemperateGrowth) (u v) : ⟪u, S.mul g v⟫ = ⟪S.mul g u, v⟫ := by
  simp only [S.inner, S.mul_apply hg]; congr 1; ext x; /-> x : Fin N → ℝ  ⊢ (S.e u) x * (g x * (S.e v) x) = g x * (S.e u) x * (S.e v) x -/ ring

lemma der_adj (i u v) : ⟪u, S.der i v⟫ = -⟪S.der i u, v⟫ := by
  simp only [S.inner, der_eq]; /-> ⊢ ∫ (x : Fin N → ℝ), (S.e u) x * (LineDeriv.lineDerivOp (Pi.single i 1) (S.e v)) x = -∫ (x : Fin N → ℝ), (LineDeriv.lineDerivOp (Pi.single i 1) (S.e u)) x * (S.e v) x -/ exact SchwartzMap.integral_mul_lineDerivOp_right_eq_neg_left _ _ _

lemma der_mul {g : (Fin N → ℝ) → ℝ} (hg : g.HasTemperateGrowth) {x L} (h : HasFDerivAt (𝕜 := ℝ) g L x) (i v) :
    S.e (S.der i (S.mul g v)) x = g x * S.e (S.der i v) x + S.e v x * L (Pi.single i 1) := by
  rw [der_apply, der_apply, show ⇑(S.e (S.mul g v)) = g * S.e v from funext (S.mul_apply hg v),
    (h.mul ((S.e v).hasFDerivAt x)).fderiv]
  --> ⊢ (g x • fderiv ℝ (⇑(S.e v)) x + (S.e v) x • L) (Pi.single i 1) = g x * (fderiv ℝ (⇑(S.e v)) x) (Pi.single i 1) + (S.e v) x * L (Pi.single i 1)
  simp

lemma der_comm (i j v) : S.der i (S.der j v) = S.der j (S.der i v) := by
  have : ∀ i j x, S.e (S.der i (S.der j v)) x = fderiv ℝ (fderiv ℝ (S.e v)) x (Pi.single i 1) (Pi.single j 1) := fun i j x => by
    --> x : Fin N → ℝ
    --> ⊢ (S.e ((S.der i) ((S.der j) v))) x = ((fderiv ℝ (fderiv ℝ ⇑(S.e v)) x) (Pi.single i 1)) (Pi.single j 1)
    rw [der_apply, show ⇑(S.e (S.der j v)) = _ from funext (S.der_apply j v),
      fderiv_clm_apply (c := fderiv ℝ (S.e v)) (SchwartzMap.fderivCLM ℝ _ _ (S.e v)).differentiableAt (differentiableAt_const _)]
    --> ⊢ (fderiv ℝ (⇑(S.e v)) x ∘SL fderiv ℝ (fun x => Pi.single j 1) x + (fderiv ℝ (fderiv ℝ ⇑(S.e v)) x).flip (Pi.single j 1)) (Pi.single i 1) = …
    simp
  refine S.ext fun x => ?_
  --> x : Fin N → ℝ  ⊢ (S.e ((S.der i) ((S.der j) v))) x = (S.e ((S.der j) ((S.der i) v))) x
  rw [this, this]
  --> ⊢ ((fderiv ℝ (fderiv ℝ ⇑(S.e v)) x) (Pi.single i 1)) (Pi.single j 1) = ((fderiv ℝ (fderiv ℝ ⇑(S.e v)) x) (Pi.single j 1)) (Pi.single i 1)
  exact ((S.e v).smooth 2).contDiffAt.isSymmSndFDerivAt (by simp) _ _

lemma exists_vac {c : ℝ} (hc : 0 < c) : ∃ Ω : V, ‖Ω‖ = 1 ∧ (∀ i, S.der i Ω = -(2 * c) • S.mul (fun x => x i) Ω) ∧
    ∃ k : ℝ, ∀ x, S.e (k • Ω) x = Real.exp (-c * ∑ i, x i ^ 2) := by
  obtain ⟨G, hG⟩ := exists_gauss N hc
  --> G : 𝓢(Fin N → ℝ, ℝ);  hG : ∀ (x : Fin N → ℝ), G x = Real.exp (-c * ∑ i, x i ^ 2)
  obtain ⟨v, rfl⟩ := S.e.surjective G
  --> v : V;  hG : ∀ (x : Fin N → ℝ), (S.e v) x = Real.exp (-c * ∑ i, x i ^ 2)
  have h0 : ‖v‖ ≠ 0 := fun h => by simpa [norm_eq_zero.1 h] using hG 0
  refine ⟨‖v‖⁻¹ • v, by simp [norm_smul, h0], fun i => ?_, ‖v‖, by rwa [smul_inv_smul₀ h0]⟩
  --> i : Fin N  ⊢ (S.der i) (‖v‖⁻¹ • v) = -(2 * c) • (S.mul fun x => x i) (‖v‖⁻¹ • v)
  rw [map_smul, map_smul, smul_comm]
  --> ⊢ ‖v‖⁻¹ • (S.der i) v = ‖v‖⁻¹ • -(2 * c) • (S.mul fun x => x i) v
  congr 1
  --> ⊢ (S.der i) v = -(2 * c) • (S.mul fun x => x i) v
  refine S.ext fun x => ?_
  --> x : Fin N → ℝ  ⊢ (S.e ((S.der i) v)) x = (S.e (-(2 * c) • (S.mul fun x => x i) v)) x
  rw [der_apply, show ⇑(S.e v) = _ from funext hG,
    ((HasFDerivAt.fun_sum fun j _ => (hasFDerivAt_apply (𝕜 := ℝ) j x).pow 2).const_mul (-c)).exp.fderiv]
  --> ⊢ (Real.exp (-c * ∑ i, x i ^ 2) • -c • ∑ i, (2 • x i ^ (2 - 1)) • ContinuousLinearMap.proj i) (Pi.single i 1) = …
  simp [S.mul_apply (temp_coord i), hG, Pi.single_apply]; /-> ⊢ Real.exp (-(c * ∑ i, x i ^ 2)) * (c * (2 * x i)) = 2 * c * (x i * Real.exp (-(c * ∑ i, x i ^ 2))) -/ ring

lemma dense (T : Submodule ℝ V) {v : V} (hv : v ∈ T) (hG : ∀ x, S.e v x = Real.exp (-(1 / 2) * ∑ i, x i ^ 2))
    (hT : ∀ i, ∀ v ∈ T, S.mul (fun x => x i) v ∈ T) : Dense (T : Set V) := by
  let J := ((SchwartzMap.toLpCLM ℝ ℝ 2 (volume : Measure (Fin N → ℝ))).toLinearMap ∘ₗ S.e.toLinearMap).isometryOfInner
    fun u v => (inner_toLp (S.e u) (S.e v)).trans (S.inner u v).symm
  suffices Dense (T.map J.toLinearMap : Set (Lp ℝ 2 (volume : Measure (Fin N → ℝ)))) from
    J.isometry.isEmbedding.isInducing.dense_iff.2 fun x => this _
  --> ⊢ Dense ↑(Submodule.map J.toLinearMap T)
  rw [Submodule.dense_iff_topologicalClosure_eq_top, Submodule.topologicalClosure_eq_top_iff, Submodule.eq_bot_iff]
  --> ⊢ ∀ x ∈ (Submodule.map J.toLinearMap T)ᗮ, x = 0
  intro f hf
  --> f : ↥(Lp ℝ 2 volume);  hf : f ∈ (Submodule.map J.toLinearMap T)ᗮ  ⊢ f = 0
  refine Lp.eq_zero_iff_ae_eq_zero.2 (hermite_complete (Lp.memLp f) fun L n => ?_)
  --> L : StrongDual ℝ (Fin N → ℝ);  n : ℕ
  --> ⊢ ∫ (x : Fin N → ℝ), ↑↑f x * (L x ^ n * Real.exp (-(1 / 2) * ∑ i, x i ^ 2)) = 0
  have : ∃ u ∈ T, ∀ x, S.e u x = L x ^ n * Real.exp (-(1 / 2) * ∑ i, x i ^ 2) := by
    induction n with
    --> ⊢ ∃ u ∈ T, ∀ (x : Fin N → ℝ), (S.e u) x = L x ^ 0 * Real.exp (-(1 / 2) * ∑ i, x i ^ 2)
    | zero => exact ⟨v, hv, by simpa using hG⟩
    | succ n h =>
      --> h : ∃ u ∈ T, ∀ (x : Fin N → ℝ), (S.e u) x = L x ^ n * Real.exp (-(1 / 2) * ∑ i, x i ^ 2)
      --> ⊢ ∃ u ∈ T, ∀ (x : Fin N → ℝ), (S.e u) x = L x ^ (n + 1) * Real.exp (-(1 / 2) * ∑ i, x i ^ 2)
      obtain ⟨u, hu, h⟩ := h
      --> u : V;  hu : u ∈ T;  h : ∀ (x : Fin N → ℝ), (S.e u) x = L x ^ n * Real.exp (-(1 / 2) * ∑ i, x i ^ 2)
      refine ⟨∑ i, L (fun j => if i = j then 1 else 0) • S.mul (fun x => x i) u,
        sum_mem fun i _ => T.smul_mem _ (hT i u hu), fun x => ?_⟩
      --> x : Fin N → ℝ  ⊢ (S.e (∑ i, (L fun j => if i = j then 1 else 0) • (S.mul fun x => x i) u)) x = …
      rw [pow_succ', mul_assoc, ← h, show L x = _ from L.toLinearMap.pi_apply_eq_sum_univ x]
      --> ⊢ … = (∑ i, x i • ↑L fun j => if i = j then 1 else 0) * (S.e u) x
      simp [S.mul_apply (temp_coord _), Finset.sum_mul]
      --> ⊢ ∑ x_1, (L fun j => if x_1 = j then 1 else 0) * (x x_1 * (S.e u) x) = ∑ i, (x i * L fun j => if i = j then 1 else 0) * (S.e u) x
      exact Finset.sum_congr rfl fun _ _ => by ring
  obtain ⟨u, hu, h⟩ := this
  --> u : V;  hu : u ∈ T;  h : ∀ (x : Fin N → ℝ), (S.e u) x = L x ^ n * Real.exp (-(1 / 2) * ∑ i, x i ^ 2)
  rw [← hf (J u) ⟨u, hu, rfl⟩, L2.inner_def]
  --> ⊢ … = ∫ (a : Fin N → ℝ), ⟪↑↑(J u) a, ↑↑f a⟫
  refine integral_congr_ae ?_
  --> ⊢ (fun x => ↑↑f x * (L x ^ n * Real.exp (-(1 / 2) * ∑ i, x i ^ 2))) =ᵐ[volume] fun a => ⟪↑↑(J u) a, ↑↑f a⟫
  filter_upwards [(S.e u).coeFn_toLp 2 volume] with x hx
  --> x : Fin N → ℝ;  hx : ↑↑((S.e u).toLp 2 volume) x = (S.e u) x
  --> ⊢ ↑↑f x * (L x ^ n * Real.exp (-(1 / 2) * ∑ i, x i ^ 2)) = ⟪↑↑(J u) x, ↑↑f x⟫
  rw [← h, ← hx]; /-> ⊢ ↑↑f x * ↑↑((S.e u).toLp 2 volume) x = ⟪↑↑(J u) x, ↑↑f x⟫ -/ rfl

lemma temp_scaled (χ : 𝓢(Fin N → ℝ, ℝ)) (t : ℝ) : (fun x => χ (t • x)).HasTemperateGrowth :=
  χ.hasTemperateGrowth.comp (t • ContinuousLinearMap.id ℝ (Fin N → ℝ)).hasTemperateGrowth

lemma mul_tendsto (χ : 𝓢(Fin N → ℝ, ℝ)) (v : V) : Tendsto (fun t : ℝ => S.mul (fun x => χ (t • x)) v) (𝓝 0) (𝓝 (χ 0 • v)) := by
  have c : Continuous fun t : ℝ => ∫ x, (χ (t • x) - χ 0) ^ 2 * (S.e v x * S.e v x) := by
    refine continuous_of_dominated (fun t => by fun_prop) (fun t => .of_forall fun x => ?_)
      ((S.int v v).norm.const_mul ((SchwartzMap.seminorm ℝ 0 0 χ + ‖χ 0‖) ^ 2)) (.of_forall fun x => by fun_prop)
    --> t : ℝ;  x : Fin N → ℝ  ⊢ ‖…‖ ≤ ((SchwartzMap.seminorm ℝ 0 0) χ + ‖χ 0‖) ^ 2 * ‖(S.e v) x * (S.e v) x‖
    rw [norm_mul, norm_pow]
    --> ⊢ ‖χ (t • x) - χ 0‖ ^ 2 * ‖(S.e v) x * (S.e v) x‖ ≤ …
    gcongr
    --> ⊢ ‖χ (t • x) - χ 0‖ ≤ (SchwartzMap.seminorm ℝ 0 0) χ + ‖χ 0‖
    exact (norm_sub_le _ _).trans (add_le_add (χ.norm_le_seminorm ℝ _) le_rfl)
  rw [tendsto_iff_norm_sub_tendsto_zero]
  --> ⊢ Tendsto (fun e => ‖(S.mul fun x => χ (e • x)) v - χ 0 • v‖) (𝓝 0) (𝓝 0)
  convert c.sqrt.tendsto 0 using 2 with t
  --> t : ℝ
  --> ⊢ ‖(S.mul fun x => χ (t • x)) v - χ 0 • v‖ = √(∫ (x : Fin N → ℝ), (χ (t • x) - χ 0) ^ 2 * ((S.e v) x * (S.e v) x))
  · rw [norm_eq_sqrt_real_inner, S.inner]
    --> ⊢ √(∫ (x : Fin N → ℝ), (S.e ((S.mul fun x => χ (t • x)) v - χ 0 • v)) x * (S.e ((S.mul fun x => χ (t • x)) v - χ 0 • v)) x) = …
    congr 2; ext x
    --> x : Fin N → ℝ
    --> ⊢ (S.e ((S.mul fun x => χ (t • x)) v - χ 0 • v)) x * (S.e ((S.mul fun x => χ (t • x)) v - χ 0 • v)) x = (χ (t • x) - χ 0) ^ 2 * ((S.e v) x * (S.e v) x)
    simp [S.mul_apply (temp_scaled χ t)]; /-> ⊢ (χ (t • x) * (S.e v) x - χ 0 * (S.e v) x) * (χ (t • x) * (S.e v) x - χ 0 * (S.e v) x) = … -/ ring
  --> ⊢ 0 = √(∫ (x : Fin N → ℝ), (χ (0 • x) - χ 0) ^ 2 * ((S.e v) x * (S.e v) x))
  · simp

/-- A bound for compactly supported states holds for all Schwartz states. -/
lemma cutoff {U : (Fin N → ℝ) → ℝ} (hU : U.HasTemperateGrowth) (E : ℝ)
    (h : ∀ v, HasCompactSupport (S.e v) → E * ⟪v, v⟫ ≤ 1 / 2 * ∑ i, ⟪S.der i v, S.der i v⟫ + ⟪v, S.mul U v⟫) (v : V) :
    E * ⟪v, v⟫ ≤ 1 / 2 * ∑ i, ⟪S.der i v, S.der i v⟫ + ⟪v, S.mul U v⟫ := by
  obtain ⟨χ, h1, hc⟩ : ∃ χ : V, S.e χ 0 = 1 ∧ HasCompactSupport (S.e χ) := by
    let b : ContDiffBump (0 : Fin N → ℝ) := default
    refine ⟨S.e.symm (b.hasCompactSupport.toSchwartzMap b.contDiff), ?_⟩
    --> ⊢ (S.e (S.e.symm (⋯.toSchwartzMap ⋯))) 0 = 1 ∧ HasCompactSupport ⇑(S.e (S.e.symm (⋯.toSchwartzMap ⋯)))
    rw [LinearEquiv.apply_symm_apply]
    --> ⊢ (⋯.toSchwartzMap ⋯) 0 = 1 ∧ HasCompactSupport ⇑(⋯.toSchwartzMap ⋯)
    exact ⟨b.one_of_mem_closedBall (by simpa using b.rIn_pos.le), b.hasCompactSupport⟩
  let M (t : ℝ) := S.mul fun x => S.e χ (t • x)
  have a : ∀ v, Tendsto (fun t => M t v) (𝓝 0) (𝓝 v) := fun v => by simpa [h1] using S.mul_tendsto (S.e χ) v
  have b : ∀ i, Tendsto (fun t => S.der i (M t v)) (𝓝 0) (𝓝 (S.der i v)) := fun i => by
    --> i : Fin N  ⊢ Tendsto (fun t => (S.der i) ((M t) v)) (𝓝 0) (𝓝 ((S.der i) v))
    convert (a (S.der i v)).add (tendsto_id.smul (S.mul_tendsto (S.e (S.der i χ)) v)) using 2 with t
    --> t : ℝ
    --> ⊢ (S.der i) ((M t) v) = (M t) ((S.der i) v) + id t • (S.mul fun x => (S.e ((S.der i) χ)) (t • x)) v
    · refine S.ext fun x => ?_
      --> x : Fin N → ℝ  ⊢ (S.e ((S.der i) ((M t) v))) x = (S.e ((M t) ((S.der i) v) + …)) x
      rw [S.der_mul (temp_scaled _ t) (((S.e χ).hasFDerivAt _).comp x ((hasFDerivAt_id x).const_smul t))]
      --> ⊢ (S.e χ) (t • x) * (S.e ((S.der i) v)) x + (S.e v) x * (fderiv ℝ (⇑(S.e χ)) (t • x) ∘SL (t • ContinuousLinearMap.id ℝ (Fin N → ℝ))) (Pi.single i 1) = …
      simp [M, S.mul_apply (temp_scaled _ t)]; simp only [der_apply]; /-> ⊢ (S.e v) x * (t * (fderiv ℝ (⇑(S.e χ)) (t • x)) (Pi.single i 1)) = t * ((fderiv ℝ (⇑(S.e χ)) (t • x)) (Pi.single i 1) * (S.e v) x) -/ ring
    --> ⊢ (S.der i) v = (S.der i) v + 0 • (S.e ((S.der i) χ)) 0 • v
    · simp
  have c : Tendsto (fun t => S.mul U (M t v)) (𝓝 0) (𝓝 (S.mul U v)) :=
    (a _).congr fun t => S.ext fun x => by simp only [M, S.mul_apply (temp_scaled _ t), S.mul_apply hU]; /-> t : ℝ;  x : Fin N → ℝ  ⊢ (S.e χ) (t • x) * (U x * (S.e v) x) = U x * ((S.e χ) (t • x) * (S.e v) x) -/ ring
  refine le_of_tendsto_of_tendsto (b := 𝓝[≠] (0 : ℝ)) ((((a v).inner (a v)).const_mul E).mono_left nhdsWithin_le_nhds)
    ((((tendsto_finsetSum _ fun i _ => (b i).inner (b i)).const_mul _).add ((a v).inner c)).mono_left nhdsWithin_le_nhds) ?_
  --> ⊢ (fun x => E * ⟪(M x) v, (M x) v⟫) ≤ᶠ[𝓝[≠] 0] fun x => 1 / 2 * ∑ c, ⟪(S.der c) ((M x) v), (S.der c) ((M x) v)⟫ + ⟪(M x) v, (S.mul U) ((M x) v)⟫
  filter_upwards [self_mem_nhdsWithin] with t ht
  --> t : ℝ;  ht : t ∈ {0}ᶜ
  --> ⊢ E * ⟪(M t) v, (M t) v⟫ ≤ 1 / 2 * ∑ c, ⟪(S.der c) ((M t) v), (S.der c) ((M t) v)⟫ + ⟪(M t) v, (S.mul U) ((M t) v)⟫
  refine h _ ?_
  --> ⊢ HasCompactSupport ⇑(S.e ((M t) v))
  rw [show ⇑(S.e (M t v)) = _ from funext (S.mul_apply (temp_scaled _ t) v)]
  --> ⊢ HasCompactSupport fun x => (S.e χ) (t • x) * (S.e v) x
  exact (hc.comp_smul ht).mul_right

/-- The Weyl algebra acts on Schwartz space. -/
lemma exists_weyl : ∃ (A : Type) (_ : Ring A) (_ : Algebra ℝ A) (_ : StarRing A) (_ : StarModule ℝ A) (W : Weyl A V (Fin N)),
    (∀ i, W.π (W.x i) = S.mul fun x => x i) ∧ ∀ i, W.π (W.d i) = S.der i := by
  obtain ⟨A, _, _, π, x, d, inj, hx, hd, gen⟩ : ∃ (A : Type) (_ : Ring A) (_ : Algebra ℝ A) (π : A →ₐ[ℝ] Module.End ℝ V)
      (x d : Fin N → A), Function.Injective π ∧ (∀ i, π (x i) = S.mul fun x => x i) ∧ (∀ i, π (d i) = S.der i) ∧
      ∀ P : A → Prop, (∀ i, P (x i)) → (∀ i, P (d i)) → (∀ c, P (algebraMap ℝ A c)) → (∀ a b, P a → P b → P (a + b)) →
        (∀ a b, P a → P b → P (a * b)) → ∀ a, P a := by
    let B := Algebra.adjoin ℝ (Set.range (Sum.elim (fun i => S.mul fun x => x i) S.der))
    refine ⟨B, inferInstance, inferInstance, B.val, fun i => ⟨_, Algebra.subset_adjoin ⟨.inl i, rfl⟩⟩,
      fun i => ⟨_, Algebra.subset_adjoin ⟨.inr i, rfl⟩⟩, Subtype.val_injective, fun _ => rfl, fun _ => rfl, ?_⟩
    --> ⊢ ∀ (P : ↥B → Prop), (∀ (i : Fin N), P ((fun i => ⟨Sum.elim (fun i => S.mul fun x => x i) S.der (Sum.inl i), ⋯⟩) i)) → (∀ (i : Fin N), P ((fun i => ⟨Sum.elim (fun i => S.mul fun x => x i) S.der (Sum.inr i), ⋯⟩) i)) → (∀ (c : ℝ), P ((algebraMap ℝ ↥B) c)) → (∀ (a b : ↥B), P a → P b → P (a + b)) → (∀ (a b : ↥B), P a → P b → P (a * b)) → ∀ (a : ↥B), P a
    rintro P h1 h2 h3 h4 h5 ⟨a, ha⟩
    --> P : ↥B → Prop
    --> h1 : ∀ (i : Fin N), P ((fun i => ⟨Sum.elim (fun i => S.mul fun x => x i) S.der (Sum.inl i), ⋯⟩) i)
    --> h2 : ∀ (i : Fin N), P ((fun i => ⟨Sum.elim (fun i => S.mul fun x => x i) S.der (Sum.inr i), ⋯⟩) i)
    --> h3 : ∀ (c : ℝ), P ((algebraMap ℝ ↥B) c);  h4 : ∀ (a b : ↥B), P a → P b → P (a + b)
    --> h5 : ∀ (a b : ↥B), P a → P b → P (a * b);  a : Module.End ℝ V;  ha : a ∈ B  ⊢ P ⟨a, ha⟩
    induction ha using Algebra.adjoin_induction with
    --> h : a ∈ Set.range (Sum.elim (fun i => S.mul fun x => x i) S.der)  ⊢ P ⟨a, ⋯⟩
    | mem a h => obtain ⟨i | i, rfl⟩ := h; /-> i : Fin N  ⊢ P ⟨Sum.elim (fun i => S.mul fun x => x i) S.der (Sum.inl i), ⋯⟩ -/ exacts [h1 i, h2 i]
    --> c : ℝ  ⊢ P ⟨(algebraMap ℝ (Module.End ℝ V)) c, ⋯⟩
    | algebraMap c => exact h3 c
    --> hx✝ : x✝ ∈ Algebra.adjoin ℝ (Set.range (Sum.elim (fun i => S.mul fun x => x i) S.der))
    --> hy✝ : y✝ ∈ Algebra.adjoin ℝ (Set.range (Sum.elim (fun i => S.mul fun x => x i) S.der))
    --> i : P ⟨x✝, hx✝⟩;  j : P ⟨y✝, hy✝⟩  ⊢ P ⟨x✝ + y✝, ⋯⟩
    | add _ _ _ _ i j => exact h4 _ _ i j
    --> hx✝ : x✝ ∈ Algebra.adjoin ℝ (Set.range (Sum.elim (fun i => S.mul fun x => x i) S.der))
    --> hy✝ : y✝ ∈ Algebra.adjoin ℝ (Set.range (Sum.elim (fun i => S.mul fun x => x i) S.der))
    --> i : P ⟨x✝, hx✝⟩;  j : P ⟨y✝, hy✝⟩  ⊢ P ⟨x✝ * y✝, ⋯⟩
    | mul _ _ _ _ i j => exact h5 _ _ i j
  --> A : Type;  w✝¹ : Ring A;  w✝ : Algebra ℝ A;  π : A →ₐ[ℝ] Module.End ℝ V;  x d : Fin N → A
  --> inj : Function.Injective ⇑π;  hx : ∀ (i : Fin N), π (x i) = S.mul fun x => x i
  --> hd : ∀ (i : Fin N), π (d i) = S.der i
  --> gen : ∀ (P : A → Prop), (∀ (i : Fin N), P (x i)) → (∀ (i : Fin N), P (d i)) → (∀ (c : ℝ), P ((algebraMap ℝ A) c)) → (∀ (a b : A), P a → P b → P (a + b)) → (∀ (a b : A), P a → P b → P (a * b)) → ∀ (a : A), P a
  have ex : ∀ a, ∃ b, ∀ u v, ⟪u, π b v⟫ = ⟪π a u, v⟫ := gen _
    (fun i => ⟨x i, by simp [hx, S.mul_adj (temp_coord i)]⟩) (fun i => ⟨-d i, by simp [hd, S.der_adj]⟩)
    (fun c => ⟨algebraMap ℝ A c, by simp [inner_smul_left, inner_smul_right]⟩)
    (fun _ _ ⟨a, i⟩ ⟨b, j⟩ => ⟨a + b, by simp [inner_add_left, inner_add_right, i, j]⟩)
    (fun _ _ ⟨a, i⟩ ⟨b, j⟩ => ⟨b * a, by simp [i, j]⟩)
  choose st hs using ex
  --> st : A → A;  hs : ∀ (a : A) (u v : V), ⟪u, (π (st a)) v⟫ = ⟪(π a) u, v⟫
  have eq : ∀ {a b}, (∀ u v, ⟪u, π a v⟫ = ⟪u, π b v⟫) → a = b := fun h =>
    inj (LinearMap.ext fun v => ext_inner_left ℝ fun u => h u v)
  let _ : StarRing A :=
    { star := st
      star_involutive := fun a => eq fun u v => by rw [hs, real_inner_comm, hs, real_inner_comm]
      star_mul := fun a b => eq (by simp [hs])
      star_add := fun a b => eq (by simp [hs, inner_add_left, inner_add_right]) }
  replace hs : ∀ a u v, ⟪u, π (star a) v⟫ = ⟪π a u, v⟫ := hs
  have sm : StarModule ℝ A := ⟨fun c a => eq fun u v => by rw [hs]; /-> c : ℝ;  a : A;  u v : V  ⊢ ⟪(π (c • a)) u, v⟫ = ⟪u, (π (star c • star a)) v⟫ -/ simp [hs, inner_smul_left, inner_smul_right]⟩
  obtain ⟨Ω, h1, h2, k, hk⟩ := S.exists_vac (c := 1 / 2) (by norm_num)
  --> Ω : V;  h1 : ‖Ω‖ = 1;  h2 : ∀ (i : Fin N), (S.der i) Ω = -(2 * (1 / 2)) • (S.mul fun x => x i) Ω
  --> k : ℝ;  hk : ∀ (x : Fin N → ℝ), (S.e (k • Ω)) x = Real.exp (-(1 / 2) * ∑ i, x i ^ 2)
  refine ⟨A, _, _, _, sm, ⟨π, x, d, hs, fun i => eq (by simp [hs, hx, S.mul_adj (temp_coord i)]),
    fun i => eq (by simp [hs, hd, S.der_adj]), fun i j => inj (LinearMap.ext fun v => S.ext fun y => ?_),
    fun i j => inj (LinearMap.ext fun v => by simp [hd, S.der_comm i j]),
    fun i j => inj (LinearMap.ext fun v => S.ext fun y => ?_), ?_, Ω, h1, fun i => by simp [hx, hd, h2],
    fun T h hT => S.dense T (T.smul_mem k h) hk (by simpa only [hx] using hT)⟩, hx, hd⟩
  --> i j : Fin N;  v : V;  y : Fin N → ℝ  ⊢ (S.e ((π (x i * x j)) v)) y = (S.e ((π (x j * x i)) v)) y
  · simp [hx, S.mul_apply (temp_coord _)]; /-> ⊢ y i * (y j * (S.e v) y) = y j * (y i * (S.e v) y) -/ ring
  --> i j : Fin N;  v : V;  y : Fin N → ℝ
  --> ⊢ (S.e ((π (d i * x j)) v)) y = (S.e ((π (x j * d i + (if i = j then 1 else 0) • 1)) v)) y
  · by_cases h : i = j <;>
      simp [hx, hd, S.mul_apply (temp_coord _), S.der_mul (temp_coord j) (hasFDerivAt_apply j y), h]
  --> ⊢ ∀ (a : A), ∃ k, Deg (Sum.elim x d) (↑k) a
  · exact gen _ (fun i => ⟨1, Deg.of (g := Sum.elim x d) (.inl i)⟩) (fun i => ⟨1, Deg.of (g := Sum.elim x d) (.inr i)⟩)
      (fun c => ⟨0, ((Deg.one le_rfl).smul c).cast (Algebra.algebraMap_eq_smul_one c)⟩)
      (fun _ _ ⟨k, i⟩ ⟨l, j⟩ => ⟨k + l, (i.mono (by omega)).add (j.mono (by omega))⟩)
      (fun _ _ ⟨k, i⟩ ⟨l, j⟩ => ⟨k + l, (i.mul j).mono (by omega)⟩)

end Space
end FPUT
end

/-! # The ground state of the ring under pressure -/
noncomputable section
namespace FPUT
open Filter Topology MeasureTheory
open scoped RealInnerProductSpace SchwartzMap
set_option maxHeartbeats 1000000

/-- The quartic polynomial whose derivatives at 0 are `f`. -/
def pol {A : Type} [Ring A] [Algebra ℝ A] (f : ℕ → ℝ) (a : A) : A :=
  f 0 • 1 + f 1 • a + (f 2 / 2) • (a * a) + (f 3 / 6) • (a * a * a) + (f 4 / 24) • (a * a * a * a)

lemma pol_coercive {w : ℕ → ℝ} (h : 0 < w 4) : ∃ C, ∀ y : ℝ, y * y ≤ pol w y + C := by
  have sq : ∀ a b y : ℝ, 0 < a → -(b ^ 2 / a) ≤ a * y ^ 2 + b * y := fun a b y h => by
    --> a b y : ℝ;  h : 0 < a  ⊢ -(b ^ 2 / a) ≤ a * y ^ 2 + b * y
    rw [← neg_div, div_le_iff₀ h]; /-> ⊢ -b ^ 2 ≤ (a * y ^ 2 + b * y) * a -/ nlinarith [sq_nonneg (2 * a * y + b), sq_nonneg b]
  have ha : 0 < w 4 / 48 := by positivity
  refine ⟨(w 2 / 2 - 2 - (w 3 / 6) ^ 2 / (w 4 / 48)) ^ 2 / (w 4 / 48) + w 1 ^ 2 - w 0, fun y => ?_⟩
  --> y : ℝ
  --> ⊢ y * y ≤ pol w y + ((w 2 / 2 - 2 - (w 3 / 6) ^ 2 / (w 4 / 48)) ^ 2 / (w 4 / 48) + w 1 ^ 2 - w 0)
  have a := mul_le_mul_of_nonneg_right (sq _ (w 3 / 6) y ha) (sq_nonneg y)
  --> a : -((w 3 / 6) ^ 2 / (w 4 / 48)) * y ^ 2 ≤ (w 4 / 48 * y ^ 2 + w 3 / 6 * y) * y ^ 2
  have b := sq _ (w 2 / 2 - 2 - (w 3 / 6) ^ 2 / (w 4 / 48)) (y ^ 2) ha
  --> b : -((w 2 / 2 - 2 - (w 3 / 6) ^ 2 / (w 4 / 48)) ^ 2 / (w 4 / 48)) ≤ w 4 / 48 * (y ^ 2) ^ 2 + (w 2 / 2 - 2 - (w 3 / 6) ^ 2 / (w 4 / 48)) * y ^ 2
  have c := sq 1 (w 1) y one_pos
  --> c : -(w 1 ^ 2 / 1) ≤ 1 * y ^ 2 + w 1 * y
  simp only [pol, smul_eq_mul]
  --> ⊢ y * y ≤ w 0 * 1 + w 1 * y + w 2 / 2 * (y * y) + w 3 / 6 * (y * y * y) + w 4 / 24 * (y * y * y * y) + …
  generalize (w 3 / 6) ^ 2 / (w 4 / 48) = k at *
  --> k : ℝ;  a : -k * y ^ 2 ≤ (w 4 / 48 * y ^ 2 + w 3 / 6 * y) * y ^ 2
  --> b : -((w 2 / 2 - 2 - k) ^ 2 / (w 4 / 48)) ≤ w 4 / 48 * (y ^ 2) ^ 2 + (w 2 / 2 - 2 - k) * y ^ 2
  --> ⊢ y * y ≤ … + ((w 2 / 2 - 2 - k) ^ 2 / (w 4 / 48) + w 1 ^ 2 - w 0)
  linarith

variable {A : Type} [Ring A] [Algebra ℝ A] [StarRing A] [StarModule ℝ A] {ι : Type} [Fintype ι] [DecidableEq ι]
  {V : Type} [NormedAddCommGroup V] [InnerProductSpace ℝ V]

def ham (w : ℕ → ℝ) (p r : ι → A) : A := ∑ i, ((-1 / 2 : ℝ) • (p i * p i) + pol w (r i))

lemma star_ham (w) {p r : ι → A} (hp : ∀ i, star (p i) = -p i) (hr : ∀ i, star (r i) = r i) : star (ham w p r) = ham w p r := by
  simp [ham, pol, hp, hr, mul_assoc]

/-- The expectation of `K + i D` in the state `a + i b`. -/
def cform (K D a b : A) : A := star a * K * a + star b * K * b + star a * D * b - star b * D * a

/-- A state that no stretching or boosting of any excitation lowers by more than `δ`. Here `p` is `i` times the momentum. -/
structure Loop (A : Type) [Ring A] [Algebra ℝ A] [StarRing A] (nx : ι → ι) (w : ℕ → ℝ) (δ e : ℝ) where
  p : ι → A
  r : ι → A
  Z : A
  ω : A →ₗ[ℝ] ℝ
  one : ω 1 = 1
  sym : ∀ a, ω (star a) = ω a
  pos : ∀ a, 0 ≤ ω (star a * a)
  sp : ∀ i, star (p i) = -p i
  sr : ∀ i, star (r i) = r i
  sZ : star Z = Z
  pp : ∀ i j, Commute (p i) (p j)
  rr : ∀ i j, Commute (r i) (r j)
  pr : ∀ i j, p i * r j = r j * p i + ((if i = nx j then 1 else 0) - (if i = j then 1 else 0) : ℝ) • 1
  Zp : ∀ i, Commute Z (p i)
  Zr : ∀ i, Commute Z (r i)
  eig : ∀ a, ω (a * (ham w p r + Z)) = 0
  ground : ∀ (t u : ι → ℝ) a b,
    0 ≤ ω (cform (ham w p (fun i => r i + t i • 1) + Z + (δ + ∑ i, u i ^ 2 / 2) • 1) (∑ i, u i • p i) a b)
  energy : ω (ham w p r) ≤ e

theorem Weyl.ground' (W : Weyl A V ι) {H : A} (hH : Deg (Sum.elim W.x W.d) 4 H) (sH : star H = H) (C : ℝ)
    (h1 : ∀ v, ‖v‖ ^ 2 ≤ ⟪v, W.π H v⟫ + C * ‖v‖ ^ 2)
    (co : ∀ i, Sum.elim W.x W.d i ∈ dominated W.π fun v => ⟪v, W.π H v⟫ + C * ‖v‖ ^ 2) :
    ∃ ω : A →ₗ[ℝ] ℝ, ω 1 = 1 ∧ (∀ a, (∀ v, 0 ≤ ⟪v, W.π a v⟫) → 0 ≤ ω a) ∧ (∀ v, ω H * ‖v‖ ^ 2 ≤ ⟪v, W.π H v⟫) ∧
      (∀ a, ω (star a) = ω a) ∧ ∀ a, ω (a * (H - ω H • 1)) = 0 := by
  choose c c0 hc using co
  --> c : ι ⊕ ι → ℝ;  c0 : ∀ (i : ι ⊕ ι), 0 ≤ c i
  --> hc : ∀ (i : ι ⊕ ι) (v : V), ‖(W.π (Sum.elim W.x W.d i)) v‖ ^ 2 ≤ c i * (fun v => ⟪v, (W.π H) v⟫ + C * ‖v‖ ^ 2) v
  have hs : 0 < 1 + ∑ i, c i := add_pos_of_pos_of_nonneg one_pos (Finset.sum_nonneg fun i _ => c0 i)
  obtain ⟨ω, one, pos, low⟩ := W.ground (H := (1 + ∑ i, c i) • (H + C • 1))
    ((hH.add ((Deg.one (by omega)).smul _)).smul _) (by simp [sH]) fun v => by
      --> v : V  ⊢ nrm W.π (Sum.elim W.x W.d) 1 v ≤ ⟪v, (W.π ((1 + ∑ i, c i) • (H + C • 1))) v⟫
      simp only [nrm, map_smul, map_add, map_one, LinearMap.smul_apply, LinearMap.add_apply, Module.End.one_apply,
        real_inner_smul_right, inner_add_right, real_inner_self_eq_norm_sq]
      --> ⊢ ‖v‖ ^ 2 + ∑ i, ‖(W.π (Sum.elim W.x W.d i)) v‖ ^ 2 ≤ (1 + ∑ i, c i) * (⟪v, (W.π H) v⟫ + C * ‖v‖ ^ 2)
      rw [add_mul, one_mul, Finset.sum_mul]
      --> ⊢ … ≤ ⟪v, (W.π H) v⟫ + C * ‖v‖ ^ 2 + ∑ i, c i * (⟪v, (W.π H) v⟫ + C * ‖v‖ ^ 2)
      exact add_le_add (h1 v) (Finset.sum_le_sum fun i _ => hc i v)
  --> ω : A →ₗ[ℝ] ℝ;  one : ω 1 = 1;  pos : ∀ (a : A), (∀ (v : V), 0 ≤ ⟪v, (W.π a) v⟫) → 0 ≤ ω a
  --> low : ∀ (v : V), ω ((1 + ∑ i, c i) • (H + C • 1)) * ⟪v, v⟫ ≤ ⟪v, (W.π ((1 + ∑ i, c i) • (H + C • 1))) v⟫
  replace low : ∀ v, ω H * ‖v‖ ^ 2 ≤ ⟪v, W.π H v⟫ := fun v => by
    --> v : V  ⊢ ω H * ‖v‖ ^ 2 ≤ ⟪v, (W.π H) v⟫
    have := low v
    --> this : ω ((1 + ∑ i, c i) • (H + C • 1)) * ⟪v, v⟫ ≤ ⟪v, (W.π ((1 + ∑ i, c i) • (H + C • 1))) v⟫
    simp only [map_smul, map_add, map_one, LinearMap.smul_apply, LinearMap.add_apply, Module.End.one_apply,
      real_inner_smul_right, inner_add_right, real_inner_self_eq_norm_sq, one, smul_eq_mul, mul_assoc] at this
    --> this : (1 + ∑ i, c i) * ((ω H + C * 1) * ‖v‖ ^ 2) ≤ (1 + ∑ i, c i) * (⟪v, (W.π H) v⟫ + C * ‖v‖ ^ 2)
    linarith [le_of_mul_le_mul_left this hs]
  have le : ∀ a, ω a ≤ ω (star a) := fun a => by
    --> a : A  ⊢ ω a ≤ ω (star a)
    simpa using pos (star a - a) fun v => by simp [inner_sub_right, W.adj, real_inner_comm]
  have sym : ∀ a, ω (star a) = ω a := fun a => le_antisymm (by simpa using le (star a)) (le a)
  refine ⟨ω, one, pos, low, sym, fun a => ?_⟩
  --> a : A
  have k : ∀ a, 0 ≤ ω (star a * (H - ω H • 1) * a) := fun a => pos _ fun v => by
    --> v : V  ⊢ 0 ≤ ⟪v, (W.π (star a * (H - ω H • 1) * a)) v⟫
    rw [mul_assoc, map_mul, Module.End.mul_apply, W.adj]
    --> ⊢ 0 ≤ ⟪(W.π a) v, (W.π ((H - ω H • 1) * a)) v⟫
    simpa [inner_sub_right, inner_smul_right] using low (W.π a v)
  have k0 : ω (H - ω H • 1) = 0 := by simp [one]
  have ks : star (H - ω H • 1) = H - ω H • 1 := by simp [sH]
  generalize H - ω H • 1 = K at *
  --> K : A;  k : ∀ (a : A), 0 ≤ ω (star a * K * a);  k0 : ω K = 0;  ks : star K = K  ⊢ ω (a * K) = 0
  have := lin_zero (a := ω (a * K * star a)) (b := 2 * ω (a * K)) fun t => by
    --> t : ℝ  ⊢ 0 ≤ ω (a * K * star a) * (t * t) + 2 * ω (a * K) * t
    have h := k (1 + t • star a)
    --> h : 0 ≤ ω (star (1 + t • star a) * K * (1 + t • star a))
    have e := sym (a * K)
    --> e : ω (star (a * K)) = ω (a * K)
    simp only [star_add, star_one, star_smul, star_trivial, star_star, mul_add, add_mul, one_mul, mul_one, smul_mul_assoc,
      mul_smul_comm, map_add, map_smul, smul_eq_mul, k0, star_mul, ks] at h e
    --> h : 0 ≤ 0 + t * ω (a * K) + (t * ω (K * star a) + t * (t * ω (a * K * star a)))
    --> e : ω (K * star a) = ω (a * K)
    rw [e] at h; /-> h : 0 ≤ 0 + t * ω (a * K) + (t * ω (a * K) + t * (t * ω (a * K * star a))) -/ linarith
  --> this : 2 * ω (a * K) = 0
  linarith

lemma exists_nearly_least {T : Type} (q : T → Module.End ℝ V) (C : ℝ) (h : ∀ t v, ‖v‖ = 1 → C ≤ ⟪v, q t v⟫)
    (t0 : T) (ψ : V) (hψ : ‖ψ‖ = 1) {δ : ℝ} (hδ : 0 < δ) :
    ∃ E t v, ‖v‖ = 1 ∧ E ≤ ⟪ψ, q t0 ψ⟫ ∧ ⟪v, q t v⟫ < E + δ ∧ ∀ t v, E * ⟪v, v⟫ ≤ ⟪v, q t v⟫ := by
  let s := {y | ∃ t v, ‖v‖ = 1 ∧ ⟪v, q t v⟫ = y}
  have b : BddBelow s := ⟨C, by rintro _ ⟨t, v, hv, rfl⟩; /-> t : T;  v : V;  hv : ‖v‖ = 1  ⊢ C ≤ ⟪v, (q t) v⟫ -/ exact h t v hv⟩
  obtain ⟨_, ⟨t, v, hv, rfl⟩, lt⟩ := Real.lt_sInf_add_pos (s := s) ⟨_, t0, ψ, hψ, rfl⟩ hδ
  --> t : T;  v : V;  hv : ‖v‖ = 1;  lt : ⟪v, (q t) v⟫ < sInf s + δ
  refine ⟨sInf s, t, v, hv, csInf_le b ⟨t0, ψ, hψ, rfl⟩, lt, fun t v => ?_⟩
  --> hv : ‖v✝‖ = 1;  lt : ⟪v✝, (q t✝) v✝⟫ < sInf s + δ  ⊢ sInf s * ⟪v, v⟫ ≤ ⟪v, (q t) v⟫
  by_cases h0 : v = 0
  --> h0 : v = 0
  · simp [h0]
  --> h0 : ¬v = 0
  have hp : 0 < ‖v‖ := norm_pos_iff.2 h0
  refine (mul_le_mul_of_nonneg_right (csInf_le b ⟨t, ‖v‖⁻¹ • v, by simp [norm_smul, hp.ne'], rfl⟩) real_inner_self_nonneg).trans_eq ?_
  --> ⊢ ⟪‖v‖⁻¹ • v, (q t) (‖v‖⁻¹ • v)⟫ * ⟪v, v⟫ = ⟪v, (q t) v⟫
  rw [map_smul, real_inner_smul_left, real_inner_smul_right, real_inner_self_eq_norm_sq]; /-> ⊢ ‖v‖⁻¹ * (‖v‖⁻¹ * ⟪v, (q t) v⟫) * ‖v‖ ^ 2 = ⟪v, (q t) v⟫ -/ field_simp

namespace Weyl
variable {N : ℕ} (W : Weyl A V (Fin N))

def p (i : Fin N) : A := W.d i - (N : ℝ)⁻¹ • ∑ j, W.d j

def r (t : Fin N → ℝ) (i : Fin N) : A := W.x (finRotate N i) - W.x i + t i • 1

lemma sp (i) : star (W.p i) = -W.p i := by simp [p, W.sd]; /-> ⊢ -W.d i + (↑N)⁻¹ • ∑ j, W.d j = (↑N)⁻¹ • ∑ j, W.d j - W.d i -/ abel

lemma sr (t i) : star (W.r t i) = W.r t i := by simp [r, W.sx]

lemma dr (t i j) : W.d i * W.r t j = W.r t j * W.d i + ((if i = finRotate N j then 1 else 0) - (if i = j then 1 else 0) : ℝ) • 1 := by
  simp only [r, mul_add, add_mul, mul_sub, sub_mul, W.dx, smul_mul_assoc, mul_smul_comm, one_mul, mul_one]; /-> ⊢ W.x ((finRotate N) j) * W.d i + … • 1 - (W.x j * W.d i + (if i = j then 1 else 0) • 1) + t j • W.d i = W.x ((finRotate N) j) * W.d i - W.x j * W.d i + t j • W.d i + ((if i = (finRotate N) j then 1 else 0) - if i = j then 1 else 0) • 1 -/ module

lemma total_r (t j) : Commute (∑ i, W.d i) (W.r t j) := by
  show _ = _
  --> ⊢ (∑ i, W.d i) * W.r t j = W.r t j * ∑ i, W.d i
  simp only [Finset.sum_mul, Finset.mul_sum, dr, Finset.sum_add_distrib, ← Finset.sum_smul]; /-> ⊢ ∑ x, W.r t j * W.d x + (∑ i, ((if i = (finRotate N) j then 1 else 0) - if i = j then 1 else 0)) • 1 = ∑ i, W.r t j * W.d i -/ simp

lemma total_p [NeZero N] (j) : Commute (∑ i, W.x i) (W.p j) := by
  have : ∀ j, W.d j * ∑ i, W.x i = (∑ i, W.x i) * W.d j + 1 := fun j => by
    --> ⊢ W.d j * ∑ i, W.x i = (∑ i, W.x i) * W.d j + 1
    simp [Finset.sum_mul, Finset.mul_sum, W.dx, Finset.sum_add_distrib]
  generalize ∑ i, W.x i = X at *
  --> X : A;  this : ∀ (j : Fin N), W.d j * X = X * W.d j + 1  ⊢ Commute X (W.p j)
  show _ = _
  --> ⊢ X * W.p j = W.p j * X
  simp only [p, mul_sub, sub_mul, smul_mul_assoc, mul_smul_comm, Finset.sum_mul, Finset.mul_sum, this, Finset.sum_add_distrib,
    Finset.sum_const, Finset.card_univ, Fintype.card_fin, ← Nat.cast_smul_eq_nsmul ℝ, smul_add, inv_smul_smul₀ (NeZero.ne (N : ℝ))]
  --> ⊢ X * W.d j - (↑N)⁻¹ • ∑ i, X * W.d i = X * W.d j + 1 - ((↑N)⁻¹ • ∑ x, X * W.d x + 1)
  abel

lemma form (w t v) : ⟪v, W.π (ham w W.p (W.r t)) v⟫ = ∑ i, (1 / 2 * ⟪W.π (W.p i) v, W.π (W.p i) v⟫ + ⟪v, W.π (pol w (W.r t i)) v⟫) := by
  simp only [ham, map_sum, LinearMap.sum_apply, inner_sum]
  --> ⊢ ∑ i, ⟪v, (W.π ((-1 / 2) • (W.p i * W.p i) + pol w (W.r t i))) v⟫ = …
  refine Finset.sum_congr rfl fun i _ => ?_
  --> i : Fin N;  x✝ : i ∈ Finset.univ  ⊢ … = … + ⟪v, (W.π (pol w (W.r t i))) v⟫
  rw [← W.adj, sp]; simp [inner_add_right, inner_smul_right]; /-> ⊢ -1 / 2 * ⟪v, (W.π (W.p i)) ((W.π (W.p i)) v)⟫ = -(2⁻¹ * ⟪v, (W.π (W.p i)) ((W.π (W.p i)) v)⟫) -/ ring

lemma centre_le [NeZero N] (f : Fin N → V) : ∑ i, ‖f i - (N : ℝ)⁻¹ • ∑ j, f j‖ ^ 2 ≤ ∑ i, ‖f i‖ ^ 2 := by
  obtain ⟨m, hm⟩ : ∃ m, ∑ j, f j = (N : ℝ) • m := ⟨_, (smul_inv_smul₀ (NeZero.ne _) _).symm⟩
  simp only [hm, inv_smul_smul₀ (NeZero.ne (N : ℝ)), norm_sub_sq_real, Finset.sum_add_distrib, Finset.sum_sub_distrib,
    ← Finset.mul_sum, ← sum_inner, real_inner_smul_left]
  --> ⊢ ∑ x, ‖f x‖ ^ 2 - 2 * (↑N * ⟪m, m⟫) + ∑ x, ‖m‖ ^ 2 ≤ ∑ i, ‖f i‖ ^ 2
  simp; /-> ⊢ ∑ x, ‖f x‖ ^ 2 - 2 * (↑N * ‖m‖ ^ 2) + ↑N * ‖m‖ ^ 2 ≤ ∑ i, ‖f i‖ ^ 2 -/ nlinarith [show 0 ≤ (N : ℝ) * ‖m‖ ^ 2 by positivity]

variable (S : Space V N) (hx : ∀ i, W.π (W.x i) = S.mul fun x => x i) (hd : ∀ i, W.π (W.d i) = S.der i)

include hx in
lemma r_apply (t i v x) : S.e (W.π (W.r t i) v) x = (x (finRotate N i) - x i + t i) * S.e v x := by
  simp [r, hx, S.mul_apply (temp_coord _)]; /-> ⊢ x (i + 1) * (S.e v) x - x i * (S.e v) x + t i * (S.e v) x = (x (i + 1) - x i + t i) * (S.e v) x -/ ring

lemma pol_apply {a : A} {g : (Fin N → ℝ) → ℝ} (h : ∀ v x, S.e (W.π a v) x = g x * S.e v x) (w v x) :
    S.e (W.π (pol w a) v) x = pol w (g x) * S.e v x := by
  simp [pol, h]; /-> ⊢ w 0 * (S.e v) x + w 1 * (g x * (S.e v) x) + w 2 / 2 * (g x * (g x * (S.e v) x)) + w 3 / 6 * (g x * (g x * (g x * (S.e v) x))) + w 4 / 24 * (g x * (g x * (g x * (g x * (S.e v) x)))) = (w 0 + w 1 * g x + w 2 / 2 * (g x * g x) + w 3 / 6 * (g x * g x * g x) + w 4 / 24 * (g x * g x * g x * g x)) * (S.e v) x -/ ring

include hx hd in
lemma boost [NeZero N] (w t) {E : ℝ} (h : ∀ v, E * ⟪v, v⟫ ≤ ⟪v, W.π (ham w W.p (W.r t)) v⟫) (u : Fin N → ℝ) (a b : V) :
    (E - ∑ i, u i ^ 2 / 2) * (⟪a, a⟫ + ⟪b, b⟫) ≤ ⟪a, W.π (ham w W.p (W.r t)) a⟫ + ⟪b, W.π (ham w W.p (W.r t)) b⟫
      + ⟪a, W.π (∑ i, u i • W.p i) b⟫ - ⟪b, W.π (∑ i, u i • W.p i) a⟫ := by
  obtain ⟨L, hL⟩ : ∃ L : StrongDual ℝ (Fin N → ℝ), ∀ i, L (Pi.single i 1) = u i :=
    ⟨∑ i, u i • ContinuousLinearMap.proj i, by simp [Pi.single_apply]⟩
  have tc : (fun x => Real.cos (L x)).HasTemperateGrowth := temp_cos.comp L.hasTemperateGrowth
  have ts : (fun x => Real.sin (L x)).HasTemperateGrowth := temp_sin.comp L.hasTemperateGrowth
  have hc := S.mul_apply tc
  --> hc : ∀ (v : V) (x : Fin N → ℝ), (S.e ((S.mul fun x => Real.cos (L x)) v)) x = Real.cos (L x) * (S.e v) x
  have hs := S.mul_apply ts
  --> hs : ∀ (v : V) (x : Fin N → ℝ), (S.e ((S.mul fun x => Real.sin (L x)) v)) x = Real.sin (L x) * (S.e v) x
  have dc x := S.der_mul tc (L.hasFDerivAt (x := x)).cos
  --> dc : ∀ (x : Fin N → ℝ) (i : Fin N) (v : V), (S.e ((S.der i) ((S.mul fun x => Real.cos (L x)) v))) x = Real.cos (L x) * (S.e ((S.der i) v)) x + (S.e v) x * (-Real.sin (L x) • L) (Pi.single i 1)
  have ds x := S.der_mul ts (L.hasFDerivAt (x := x)).sin
  --> ds : ∀ (x : Fin N → ℝ) (i : Fin N) (v : V), (S.e ((S.der i) ((S.mul fun x => Real.sin (L x)) v))) x = Real.sin (L x) * (S.e ((S.der i) v)) x + (S.e v) x * (Real.cos (L x) • L) (Pi.single i 1)
  generalize S.mul (fun x => Real.cos (L x)) = c at hc dc
  --> c : Module.End ℝ V;  hc : ∀ (v : V) (x : Fin N → ℝ), (S.e (c v)) x = Real.cos (L x) * (S.e v) x
  --> dc : ∀ (x : Fin N → ℝ) (i : Fin N) (v : V), (S.e ((S.der i) (c v))) x = …
  generalize S.mul (fun x => Real.sin (L x)) = s at hs ds
  --> s : Module.End ℝ V;  hs : ∀ (v : V) (x : Fin N → ℝ), (S.e (s v)) x = Real.sin (L x) * (S.e v) x
  --> ds : ∀ (x : Fin N → ℝ) (i : Fin N) (v : V), (S.e ((S.der i) (s v))) x = …
  let u' i := u i - (N : ℝ)⁻¹ * ∑ j, u j
  have rot : ∀ a b a' b', ⟪c a - s b, c a' - s b'⟫ + ⟪s a + c b, s a' + c b'⟫ = ⟪a, a'⟫ + ⟪b, b'⟫ := fun a b a' b' => by
    --> a' b' : V  ⊢ ⟪c a - s b, c a' - s b'⟫ + ⟪s a + c b, s a' + c b'⟫ = ⟪a, a'⟫ + ⟪b, b'⟫
    simp only [S.inner, ← integral_add (S.int _ _) (S.int _ _)]
    --> ⊢ ∫ (a_1 : Fin N → ℝ), (S.e (c a - s b)) a_1 * (S.e (c a' - s b')) a_1 + (S.e (s a + c b)) a_1 * (S.e (s a' + c b')) a_1 = ∫ (a_1 : Fin N → ℝ), (S.e a) a_1 * (S.e a') a_1 + (S.e b) a_1 * (S.e b') a_1
    congr 1; ext x; simp [hc, hs]
    --> x : Fin N → ℝ
    --> ⊢ (Real.cos (L x) * (S.e a) x - Real.sin (L x) * (S.e b) x) * (Real.cos (L x) * (S.e a') x - Real.sin (L x) * (S.e b') x) + (Real.sin (L x) * (S.e a) x + Real.cos (L x) * (S.e b) x) * (Real.sin (L x) * (S.e a') x + Real.cos (L x) * (S.e b') x) = (S.e a) x * (S.e a') x + (S.e b) x * (S.e b') x
    linear_combination (S.e a x * S.e a' x + S.e b x * S.e b' x) * Real.sin_sq_add_cos_sq (L x)
  have pc : ∀ i v, W.π (W.p i) (c v) = c (W.π (W.p i) v) - u' i • s v := fun i v => S.ext fun x => by
    --> i : Fin N;  v : V;  x : Fin N → ℝ
    --> ⊢ (S.e ((W.π (W.p i)) (c v))) x = (S.e (c ((W.π (W.p i)) v) - u' i • s v)) x
    simp [p, hd, dc, hc, hs, hL, u', Finset.sum_add_distrib, ← Finset.mul_sum]; /-> ⊢ Real.cos (L x) * (S.e ((S.der i) v)) x + -((S.e v) x * (Real.sin (L x) * u i)) - (↑N)⁻¹ * (Real.cos (L x) * ∑ i, (S.e ((S.der i) v)) x + -((S.e v) x * (Real.sin (L x) * ∑ i, u i))) = Real.cos (L x) * (S.e ((S.der i) v)) x - (↑N)⁻¹ * (Real.cos (L x) * ∑ i, (S.e ((S.der i) v)) x) - (u i - (↑N)⁻¹ * ∑ i, u i) * (Real.sin (L x) * (S.e v) x) -/ ring
  have ps : ∀ i v, W.π (W.p i) (s v) = s (W.π (W.p i) v) + u' i • c v := fun i v => S.ext fun x => by
    --> i : Fin N;  v : V;  x : Fin N → ℝ
    --> ⊢ (S.e ((W.π (W.p i)) (s v))) x = (S.e (s ((W.π (W.p i)) v) + u' i • c v)) x
    simp [p, hd, ds, hc, hs, hL, u', Finset.sum_add_distrib, ← Finset.mul_sum]; /-> ⊢ Real.sin (L x) * (S.e ((S.der i) v)) x + (S.e v) x * (Real.cos (L x) * u i) - (↑N)⁻¹ * (Real.sin (L x) * ∑ i, (S.e ((S.der i) v)) x + (S.e v) x * (Real.cos (L x) * ∑ i, u i)) = Real.sin (L x) * (S.e ((S.der i) v)) x - (↑N)⁻¹ * (Real.sin (L x) * ∑ i, (S.e ((S.der i) v)) x) + (u i - (↑N)⁻¹ * ∑ i, u i) * (Real.cos (L x) * (S.e v) x) -/ ring
  have wc : ∀ i v, W.π (pol w (W.r t i)) (c v) = c (W.π (pol w (W.r t i)) v) := fun i v => S.ext fun x => by
    --> i : Fin N;  v : V;  x : Fin N → ℝ
    --> ⊢ (S.e ((W.π (pol w (W.r t i))) (c v))) x = (S.e (c ((W.π (pol w (W.r t i))) v))) x
    simp only [hc, W.pol_apply S (W.r_apply S hx t i)]; /-> ⊢ pol w (x ((finRotate N) i) - x i + t i) * (Real.cos (L x) * (S.e v) x) = Real.cos (L x) * (pol w (x ((finRotate N) i) - x i + t i) * (S.e v) x) -/ ring
  have ws : ∀ i v, W.π (pol w (W.r t i)) (s v) = s (W.π (pol w (W.r t i)) v) := fun i v => S.ext fun x => by
    --> i : Fin N;  v : V;  x : Fin N → ℝ
    --> ⊢ (S.e ((W.π (pol w (W.r t i))) (s v))) x = (S.e (s ((W.π (pol w (W.r t i))) v))) x
    simp only [hs, W.pol_apply S (W.r_apply S hx t i)]; /-> ⊢ pol w (x ((finRotate N) i) - x i + t i) * (Real.sin (L x) * (S.e v) x) = Real.sin (L x) * (pol w (x ((finRotate N) i) - x i + t i) * (S.e v) x) -/ ring
  have e1 : ∑ i, u i • W.p i = ∑ i, u' i • W.p i := by
    have : ∑ i, W.p i = 0 := by
      simp only [p, Finset.sum_sub_distrib, Finset.sum_const, Finset.card_univ, Fintype.card_fin, ← Nat.cast_smul_eq_nsmul ℝ,
        smul_inv_smul₀ (NeZero.ne (N : ℝ)), sub_self]
    simp only [u', sub_smul, Finset.sum_sub_distrib, ← Finset.smul_sum, this, smul_zero, sub_zero]
  have e2 : ∑ i, u' i ^ 2 / 2 ≤ ∑ i, u i ^ 2 / 2 := by
    simp only [← Finset.sum_div]; gcongr ?_ / _; /-> ⊢ ∑ i, u' i ^ 2 ≤ ∑ i, u i ^ 2 -/ simpa using centre_le u
  clear_value u'
  have key : ⟪c a - s b, W.π (ham w W.p (W.r t)) (c a - s b)⟫ + ⟪s a + c b, W.π (ham w W.p (W.r t)) (s a + c b)⟫ =
      ⟪a, W.π (ham w W.p (W.r t)) a⟫ + ⟪b, W.π (ham w W.p (W.r t)) b⟫
      + ⟪a, W.π (∑ i, u i • W.p i) b⟫ - ⟪b, W.π (∑ i, u i • W.p i) a⟫ + (∑ i, u' i ^ 2 / 2) * (⟪a, a⟫ + ⟪b, b⟫) := by
    simp only [form, e1, map_sum, LinearMap.sum_apply, inner_sum, Finset.sum_mul, ← Finset.sum_add_distrib, ← Finset.sum_sub_distrib]
    refine Finset.sum_congr rfl fun i _ => ?_
    --> i : Fin N;  x✝ : i ∈ Finset.univ  ⊢ (long)
    have p1 : W.π (W.p i) (c a - s b) = c (W.π (W.p i) a - u' i • b) - s (W.π (W.p i) b + u' i • a) := by
      simp only [map_sub, map_add, map_smul, pc, ps]; /-> ⊢ c ((W.π (W.p i)) a) - u' i • s a - (s ((W.π (W.p i)) b) + u' i • c b) = c ((W.π (W.p i)) a) - u' i • c b - (s ((W.π (W.p i)) b) + u' i • s a) -/ abel
    have p2 : W.π (W.p i) (s a + c b) = s (W.π (W.p i) a - u' i • b) + c (W.π (W.p i) b + u' i • a) := by
      simp only [map_sub, map_add, map_smul, pc, ps]; /-> ⊢ s ((W.π (W.p i)) a) + u' i • c a + (c ((W.π (W.p i)) b) - u' i • s b) = s ((W.π (W.p i)) a) - u' i • s b + (c ((W.π (W.p i)) b) + u' i • c a) -/ abel
    have r1 := rot (W.π (W.p i) a - u' i • b) (W.π (W.p i) b + u' i • a) (W.π (W.p i) a - u' i • b) (W.π (W.p i) b + u' i • a)
    --> r1 : ⟪c ((W.π (W.p i)) a - u' i • b) - s ((W.π (W.p i)) b + u' i • a), c ((W.π (W.p i)) a - u' i • b) - s ((W.π (W.p i)) b + u' i • a)⟫ + ⟪s ((W.π (W.p i)) a - u' i • b) + c ((W.π (W.p i)) b + u' i • a), s ((W.π (W.p i)) a - u' i • b) + c ((W.π (W.p i)) b + u' i • a)⟫ = ⟪(W.π (W.p i)) a - u' i • b, (W.π (W.p i)) a - u' i • b⟫ + ⟪(W.π (W.p i)) b + u' i • a, (W.π (W.p i)) b + u' i • a⟫
    --> ⊢ (long)
    have r2 := rot a b (W.π (pol w (W.r t i)) a) (W.π (pol w (W.r t i)) b)
    --> r2 : ⟪c a - s b, c ((W.π (pol w (W.r t i))) a) - s ((W.π (pol w (W.r t i))) b)⟫ + ⟪s a + c b, s ((W.π (pol w (W.r t i))) a) + c ((W.π (pol w (W.r t i))) b)⟫ = ⟪a, (W.π (pol w (W.r t i))) a⟫ + ⟪b, (W.π (pol w (W.r t i))) b⟫
    --> ⊢ (long)
    rw [← p1, ← p2] at r1
    --> r1 : ⟪(W.π (W.p i)) (c a - s b), (W.π (W.p i)) (c a - s b)⟫ + ⟪(W.π (W.p i)) (s a + c b), (W.π (W.p i)) (s a + c b)⟫ = …
    --> ⊢ (long)
    rw [← wc, ← ws, ← wc, ← ws, ← map_sub, ← map_add] at r2
    --> r2 : ⟪c a - s b, (W.π (pol w (W.r t i))) (c a - s b)⟫ + ⟪s a + c b, (W.π (pol w (W.r t i))) (s a + c b)⟫ = …
    --> ⊢ (long)
    conv_rhs at r1 => simp only [inner_add_left, inner_add_right, inner_sub_left, inner_sub_right, real_inner_smul_left,
      real_inner_smul_right, real_inner_comm b (W.π _ a), real_inner_comm a (W.π _ b)]
    --> r1 : … = ⟪(W.π (W.p i)) a, (W.π (W.p i)) a⟫ - u' i * ⟪b, (W.π (W.p i)) a⟫ - (u' i * ⟪b, (W.π (W.p i)) a⟫ - u' i * (u' i * ⟪b, b⟫)) + (⟪(W.π (W.p i)) b, (W.π (W.p i)) b⟫ + u' i * ⟪a, (W.π (W.p i)) b⟫ + (u' i * ⟪a, (W.π (W.p i)) b⟫ + u' i * (u' i * ⟪a, a⟫)))
    --> ⊢ (long)
    simp only [map_smul, LinearMap.smul_apply, real_inner_smul_right]
    linarith
  have := add_le_add (h (c a - s b)) (h (s a + c b))
  --> this : E * ⟪c a - s b, c a - s b⟫ + E * ⟪s a + c b, s a + c b⟫ ≤ ⟪c a - s b, (W.π (ham w W.p (W.r t))) (c a - s b)⟫ + ⟪s a + c b, (W.π (ham w W.p (W.r t))) (s a + c b)⟫
  rw [← mul_add, rot, key] at this
  --> this : E * (⟪a, a⟫ + ⟪b, b⟫) ≤ ⟪a, (W.π (ham w W.p (W.r t))) a⟫ + ⟪b, (W.π (ham w W.p (W.r t))) b⟫ + ⟪a, (W.π (∑ i, u i • W.p i)) b⟫ - ⟪b, (W.π (∑ i, u i • W.p i)) a⟫ + (∑ i, u' i ^ 2 / 2) * (⟪a, a⟫ + ⟪b, b⟫)
  nlinarith [mul_le_mul_of_nonneg_right e2 (add_nonneg (real_inner_self_nonneg (x := a)) (real_inner_self_nonneg (x := b)))]

lemma gens_mem [NeZero N] (t) (D : Submodule ℝ A) (h1 : 1 ∈ D) (hp : ∀ i, W.p i ∈ D) (hr : ∀ i, W.r t i ∈ D)
    (hx : ∑ i, W.x i ∈ D) (hd : ∑ i, W.d i ∈ D) : ∀ i, Sum.elim W.x W.d i ∈ D := by
  rintro (i | i)
  --> i : Fin N  ⊢ Sum.elim W.x W.d (Sum.inl i) ∈ D
  · obtain ⟨n, rfl⟩ := Nat.exists_eq_succ_of_ne_zero (NeZero.ne N)
    --> n : ℕ;  W : Weyl A V (Fin n.succ);  t : Fin n.succ → ℝ;  hp : ∀ (i : Fin n.succ), W.p i ∈ D
    --> hr : ∀ (i : Fin n.succ), W.r t i ∈ D;  i : Fin n.succ
    have a : ∀ i, W.x i - W.x 0 ∈ D := Fin.induction (by simp) fun i h => by
      --> i : Fin n;  h : W.x i.castSucc - W.x 0 ∈ D  ⊢ W.x i.succ - W.x 0 ∈ D
      convert D.sub_mem (D.add_mem h (hr i.castSucc)) (D.smul_mem (t i.castSucc) h1) using 1
      --> ⊢ W.x i.succ - W.x 0 = W.x i.castSucc - W.x 0 + W.r t i.castSucc - t i.castSucc • 1
      simp [r]; /-> ⊢ W.x i.succ - W.x 0 = W.x i.castSucc - W.x 0 + (W.x i.succ - W.x i.castSucc + t i.castSucc • 1) - t i.castSucc • 1 -/ abel
    refine (D.smul_mem_iff (NeZero.ne (n.succ : ℝ))).1 ?_
    --> ⊢ ↑n.succ • Sum.elim W.x W.d (Sum.inl i) ∈ D
    convert D.add_mem hx (D.sum_mem (t := Finset.univ) fun j _ => D.sub_mem (a i) (a j)) using 1
    --> ⊢ ↑n.succ • Sum.elim W.x W.d (Sum.inl i) = ∑ i, W.x i + ∑ i_1, (W.x i - W.x 0 - (W.x i_1 - W.x 0))
    rw [Nat.cast_smul_eq_nsmul]; /-> ⊢ n.succ • Sum.elim W.x W.d (Sum.inl i) = ∑ i, W.x i + ∑ i_1, (W.x i - W.x 0 - (W.x i_1 - W.x 0)) -/ simp
  --> i : Fin N  ⊢ Sum.elim W.x W.d (Sum.inr i) ∈ D
  · simpa [p] using D.add_mem (hp i) (D.smul_mem (N : ℝ)⁻¹ hd)

include hx hd in
theorem exists_loop [NeZero N] {w : ℕ → ℝ} (hw : 0 < w 4) {δ : ℝ} (hδ : 0 < δ) (ψ : V) (hψ : ‖ψ‖ = 1) {e : ℝ}
    (he : ⟪ψ, W.π (ham w W.p (W.r 0)) ψ⟫ + δ ≤ e) : Nonempty (Loop A (finRotate N) w δ e) := by
  obtain ⟨C, hC⟩ := pol_coercive hw
  --> C : ℝ;  hC : ∀ (y : ℝ), y * y ≤ pol w y + C
  have co : ∀ t v, ∑ i, (1 / 2 * ‖W.π (W.p i) v‖ ^ 2 + ‖W.π (W.r t i) v‖ ^ 2) ≤ ⟪v, W.π (ham w W.p (W.r t)) v⟫ + N * C * ‖v‖ ^ 2 := by
    intro t v
    --> t : Fin N → ℝ;  v : V
    rw [form, show N * C * ‖v‖ ^ 2 = ∑ _i : Fin N, ⟪v, C • v⟫ by simp [inner_smul_right, mul_assoc], ← Finset.sum_add_distrib]
    --> ⊢ … ≤ ∑ x, (1 / 2 * ⟪(W.π (W.p x)) v, (W.π (W.p x)) v⟫ + ⟪v, (W.π (pol w (W.r t x))) v⟫ + ⟪v, C • v⟫)
    refine Finset.sum_le_sum fun i _ => ?_
    --> i : Fin N;  x✝ : i ∈ Finset.univ
    --> ⊢ 1 / 2 * ‖(W.π (W.p i)) v‖ ^ 2 + ‖(W.π (W.r t i)) v‖ ^ 2 ≤ 1 / 2 * ⟪(W.π (W.p i)) v, (W.π (W.p i)) v⟫ + ⟪v, (W.π (pol w (W.r t i))) v⟫ + ⟪v, C • v⟫
    simp only [← real_inner_self_eq_norm_sq, add_assoc, add_le_add_iff_left, ← inner_add_right]
    --> ⊢ ⟪(W.π (W.r t i)) v, (W.π (W.r t i)) v⟫ ≤ ⟪v, (W.π (pol w (W.r t i))) v + C • v⟫
    rw [S.inner, S.inner]
    --> ⊢ ∫ (x : Fin N → ℝ), (S.e ((W.π (W.r t i)) v)) x * (S.e ((W.π (W.r t i)) v)) x ≤ ∫ (x : Fin N → ℝ), (S.e v) x * (S.e ((W.π (pol w (W.r t i))) v + C • v)) x
    refine integral_mono (S.int _ _) (S.int _ _) fun x => ?_
    --> x : Fin N → ℝ
    --> ⊢ (S.e ((W.π (W.r t i)) v)) x * (S.e ((W.π (W.r t i)) v)) x ≤ (S.e v) x * (S.e ((W.π (pol w (W.r t i))) v + C • v)) x
    have := mul_le_mul_of_nonneg_right (hC (x (finRotate N i) - x i + t i)) (sq_nonneg (S.e v x))
    --> this : (x ((finRotate N) i) - x i + t i) * (x ((finRotate N) i) - x i + t i) * (S.e v) x ^ 2 ≤ (pol w (x ((finRotate N) i) - x i + t i) + C) * (S.e v) x ^ 2
    simp [-finRotate_apply, W.pol_apply S (W.r_apply S hx t i), W.r_apply S hx]
    --> ⊢ (x ((finRotate N) i) - x i + t i) * (S.e v) x * ((x ((finRotate N) i) - x i + t i) * (S.e v) x) ≤ (S.e v) x * (pol w (x ((finRotate N) i) - x i + t i) * (S.e v) x + C * (S.e v) x)
    linarith
  obtain ⟨E, t, v, hv, hE, lt, low⟩ := exists_nearly_least (fun t => W.π (ham w W.p (W.r t))) (-(N * C))
    (fun t v h => by have := le_trans (b := ∑ i, _) (a := (0 : ℝ)) (by positivity) (co t v); rw [h] at this; linarith) 0 ψ hψ hδ
  --> E : ℝ;  t : Fin N → ℝ;  v : V;  hv : ‖v‖ = 1;  hE : E ≤ ⟪ψ, (W.π (ham w W.p (W.r 0))) ψ⟫
  --> lt : ⟪v, (W.π (ham w W.p (W.r t))) v⟫ < E + δ
  --> low : ∀ (t : Fin N → ℝ) (v : V), E * ⟪v, v⟫ ≤ ⟪v, (W.π (ham w W.p (W.r t))) v⟫
  obtain ⟨Λ, eΛ⟩ : ∃ Λ, Λ = star (∑ i, W.x i) * ∑ i, W.x i + star (∑ i, W.d i) * ∑ i, W.d i := ⟨_, rfl⟩
  have sx : star (∑ i, W.x i) = ∑ i, W.x i := by simp [W.sx]
  have sd : star (∑ i, W.d i) = -∑ i, W.d i := by simp [W.sd]
  have sΛ : star Λ = Λ := by simp only [eΛ, star_add, star_mul, star_star]
  obtain ⟨ε, hε, small⟩ := exists_pos_mul_lt (sub_pos.2 lt) ⟪v, W.π Λ v⟫
  --> ε : ℝ;  hε : 0 < ε;  small : ⟪v, (W.π Λ) v⟫ * ε < E + δ - ⟪v, (W.π (ham w W.p (W.r t))) v⟫
  have gx i : Deg (Sum.elim W.x W.d) 1 (W.x i) := Deg.of (g := Sum.elim W.x W.d) (.inl i)
  have gd i : Deg (Sum.elim W.x W.d) 1 (W.d i) := Deg.of (g := Sum.elim W.x W.d) (.inr i)
  have gp i : Deg (Sum.elim W.x W.d) 1 (W.p i) := (gd i).sub ((Deg.sum _ gd).smul _)
  have gr i : Deg (Sum.elim W.x W.d) 1 (W.r t i) := ((gx _).sub (gx _)).add ((Deg.one (by omega)).smul _)
  have deg : Deg (Sum.elim W.x W.d) 4 (ham w W.p (W.r t) + ε • Λ) := by
    refine (Deg.sum _ fun i => ((((gp i).mul (gp i)).mono (by omega)).smul _).add ?_).add (.smul _ ?_)
    --> i : Fin N  ⊢ Deg (Sum.elim W.x W.d) 4 (pol w (W.r t i))
    · have g := gr i
      --> g : Deg (Sum.elim W.x W.d) 1 (W.r t i)
      exact (((((Deg.one (by omega)).smul _).add ((g.mono (by omega)).smul _)).add (((g.mul g).mono (by omega)).smul _)).add
        ((((g.mul g).mul g).mono (by omega)).smul _)).add (((((g.mul g).mul g).mul g).mono (by omega)).smul _)
    --> ⊢ Deg (Sum.elim W.x W.d) 4 Λ
    · rw [eΛ, sx, sd, neg_mul, ← sub_eq_add_neg]
      --> ⊢ Deg (Sum.elim W.x W.d) 4 ((∑ i, W.x i) * ∑ i, W.x i - (∑ i, W.d i) * ∑ i, W.d i)
      exact (((Deg.sum _ gx).mul (Deg.sum _ gx)).sub ((Deg.sum _ gd).mul (Deg.sum _ gd))).mono (by omega)
  have big : ∀ v i, ‖v‖ ^ 2 + 1 / 2 * ‖W.π (W.p i) v‖ ^ 2 + ‖W.π (W.r t i) v‖ ^ 2 + ε * ‖W.π (∑ i, W.x i) v‖ ^ 2
      + ε * ‖W.π (∑ i, W.d i) v‖ ^ 2 ≤ ⟪v, W.π (ham w W.p (W.r t) + ε • Λ) v⟫ + (N * C + 1) * ‖v‖ ^ 2 := fun v i => by
    --> hv : ‖v✝‖ = 1;  lt : ⟪v✝, (W.π (ham w W.p (W.r t))) v✝⟫ < E + δ
    --> small : ⟪v✝, (W.π Λ) v✝⟫ * ε < E + δ - ⟪v✝, (W.π (ham w W.p (W.r t))) v✝⟫;  i : Fin N
    --> ⊢ ‖v‖ ^ 2 + 1 / 2 * ‖(W.π (W.p i)) v‖ ^ 2 + ‖(W.π (W.r t i)) v‖ ^ 2 + ε * ‖(W.π (∑ i, W.x i)) v‖ ^ 2 + ε * ‖(W.π (∑ i, W.d i)) v‖ ^ 2 ≤ ⟪v, (W.π (ham w W.p (W.r t) + ε • Λ)) v⟫ + (↑N * C + 1) * ‖v‖ ^ 2
    have := (Finset.single_le_sum (fun _ _ => by positivity) (Finset.mem_univ i)).trans (co t v)
    --> this : 1 / 2 * ‖(W.π (W.p i)) v‖ ^ 2 + ‖(W.π (W.r t i)) v‖ ^ 2 ≤ ⟪v, (W.π (ham w W.p (W.r t))) v⟫ + ↑N * C * ‖v‖ ^ 2
    simp only [eΛ, map_add, map_smul, map_mul, LinearMap.add_apply, LinearMap.smul_apply, Module.End.mul_apply, inner_add_right,
      real_inner_smul_right, W.adj, real_inner_self_eq_norm_sq]
    --> ⊢ … ≤ ⟪v, (W.π (ham w W.p (W.r t))) v⟫ + ε * (‖(W.π (∑ i, W.x i)) v‖ ^ 2 + ‖(W.π (∑ i, W.d i)) v‖ ^ 2) + (↑N * C + 1) * ‖v‖ ^ 2
    linarith
  have part : ∀ (a : A) (c : ℝ) (i : Fin N), 0 < c → (∀ v, c * ‖W.π a v‖ ^ 2 ∈ [‖v‖ ^ 2, 1 / 2 * ‖W.π (W.p i) v‖ ^ 2, ‖W.π (W.r t i) v‖ ^ 2,
      ε * ‖W.π (∑ i, W.x i) v‖ ^ 2, ε * ‖W.π (∑ i, W.d i) v‖ ^ 2]) →
      ∀ v, ‖W.π a v‖ ^ 2 ≤ c⁻¹ * (⟪v, W.π (ham w W.p (W.r t) + ε • Λ) v⟫ + (N * C + 1) * ‖v‖ ^ 2) := fun a c i hc h v => by
    --> hv : ‖v✝‖ = 1;  lt : ⟪v✝, (W.π (ham w W.p (W.r t))) v✝⟫ < E + δ
    --> small : ⟪v✝, (W.π Λ) v✝⟫ * ε < E + δ - ⟪v✝, (W.π (ham w W.p (W.r t))) v✝⟫;  a : A;  c : ℝ;  i : Fin N
    --> hc : 0 < c
    --> h : ∀ (v : V), c * ‖(W.π a) v‖ ^ 2 ∈ [‖v‖ ^ 2, 1 / 2 * ‖(W.π (W.p i)) v‖ ^ 2, ‖(W.π (W.r t i)) v‖ ^ 2, ε * ‖(W.π (∑ i, W.x i)) v‖ ^ 2, ε * ‖(W.π (∑ i, W.d i)) v‖ ^ 2]
    --> ⊢ ‖(W.π a) v‖ ^ 2 ≤ c⁻¹ * (⟪v, (W.π (ham w W.p (W.r t) + ε • Λ)) v⟫ + (↑N * C + 1) * ‖v‖ ^ 2)
    rw [le_inv_mul_iff₀ hc]
    --> ⊢ c * ‖(W.π a) v‖ ^ 2 ≤ ⟪v, (W.π (ham w W.p (W.r t) + ε • Λ)) v⟫ + (↑N * C + 1) * ‖v‖ ^ 2
    refine (List.single_le_sum ?_ _ (h v)).trans (le_trans (by simp only [List.sum_cons, List.sum_nil]; linarith) (big v i))
    --> ⊢ ∀ x ∈ [‖v‖ ^ 2, 1 / 2 * ‖(W.π (W.p i)) v‖ ^ 2, ‖(W.π (W.r t i)) v‖ ^ 2, ε * ‖(W.π (∑ i, W.x i)) v‖ ^ 2, ε * ‖(W.π (∑ i, W.d i)) v‖ ^ 2], 0 ≤ x
    simp only [List.forall_mem_cons]
    --> ⊢ 0 ≤ ‖v‖ ^ 2 ∧ 0 ≤ 1 / 2 * ‖(W.π (W.p i)) v‖ ^ 2 ∧ 0 ≤ ‖(W.π (W.r t i)) v‖ ^ 2 ∧ 0 ≤ ε * ‖(W.π (∑ i, W.x i)) v‖ ^ 2 ∧ 0 ≤ ε * ‖(W.π (∑ i, W.d i)) v‖ ^ 2 ∧ ∀ x ∈ [], 0 ≤ x
    exact ⟨by positivity, by positivity, by positivity, by positivity, by positivity, by simp⟩
  obtain ⟨ω, one, pos, least, sym, eig⟩ := W.ground' deg (by simp [sΛ, star_ham w W.sp (W.sr t)]) (N * C + 1)
    (by simpa only [map_one, Module.End.one_apply, inv_one, one_mul] using part 1 1 0 one_pos (by simp))
    (W.gens_mem t _ ⟨_, by positivity, part _ 1 0 one_pos (by simp)⟩
      (fun i => ⟨_, by positivity, part _ (1 / 2) i (by positivity) (by simp)⟩)
      (fun i => ⟨_, by positivity, part _ 1 i one_pos (by simp)⟩)
      ⟨_, by positivity, part _ ε 0 hε (by simp)⟩ ⟨_, by positivity, part _ ε 0 hε (by simp)⟩)
  --> ω : A →ₗ[ℝ] ℝ;  one : ω 1 = 1;  pos : ∀ (a : A), (∀ (v : V), 0 ≤ ⟪v, (W.π a) v⟫) → 0 ≤ ω a
  --> least : ∀ (v : V), ω (ham w W.p (W.r t) + ε • Λ) * ‖v‖ ^ 2 ≤ ⟪v, (W.π (ham w W.p (W.r t) + ε • Λ)) v⟫
  --> sym : ∀ (a : A), ω (star a) = ω a
  --> eig : ∀ (a : A), ω (a * (ham w W.p (W.r t) + ε • Λ - ω (ham w W.p (W.r t) + ε • Λ) • 1)) = 0
  have top : ω (ham w W.p (W.r t) + ε • Λ) ≤ E + δ := by
    have := least v
    --> this : ω (ham w W.p (W.r t) + ε • Λ) * ‖v‖ ^ 2 ≤ ⟪v, (W.π (ham w W.p (W.r t) + ε • Λ)) v⟫
    simp only [hv, map_add W.π, map_smul W.π, LinearMap.add_apply, LinearMap.smul_apply, inner_add_right, real_inner_smul_right] at this
    --> this : ω (ham w W.p (W.r t) + ε • Λ) * 1 ^ 2 ≤ ⟪v, (W.π (ham w W.p (W.r t))) v⟫ + ε * ⟪v, (W.π Λ) v⟫
    linarith
  have sq : ∀ a, 0 ≤ ω (star a * a) := fun a => pos _ fun v => by simp [W.adj]
  have xr : ∀ i j, Commute (W.x i) (W.r t j) := fun i j =>
    (Commute.sub_right (W.xx _ _) (W.xx _ _)).add_right ((Commute.one_right _).smul_right _)
  have dp : ∀ i j, Commute (W.d i) (W.p j) := fun i j =>
    Commute.sub_right (W.dd _ _) ((Commute.sum_right _ _ _ fun _ _ => W.dd _ _).smul_right _)
  have cZ : ∀ a, Commute (∑ i, W.x i) a → Commute (∑ i, W.d i) a → Commute (ε • Λ - ω (ham w W.p (W.r t) + ε • Λ) • 1) a := fun a h k => by
    --> a : A;  h : Commute (∑ i, W.x i) a;  k : Commute (∑ i, W.d i) a
    --> ⊢ Commute (ε • Λ - ω (ham w W.p (W.r t) + ε • Λ) • 1) a
    refine (Commute.smul_left ?_ _).sub_left ((Commute.one_left _).smul_left _)
    --> ⊢ Commute Λ a
    rw [eΛ, sx, sd]; /-> ⊢ Commute ((∑ i, W.x i) * ∑ i, W.x i + (-∑ i, W.d i) * ∑ i, W.d i) a -/ exact (h.mul_left h).add_left (k.neg_left.mul_left k)
  refine ⟨W.p, W.r t, ε • Λ - ω (ham w W.p (W.r t) + ε • Λ) • 1, ω, one, sym, sq, W.sp, W.sr t, by simp [sΛ],
    fun i j => (dp i j).sub_left ((Commute.sum_left _ _ _ fun _ _ => dp _ _).smul_left _),
    fun i j => ((xr _ _).sub_left (xr _ _)).add_left ((Commute.one_left _).smul_left _), fun i j => ?_,
    fun i => cZ _ (W.total_p i) (Commute.sum_left _ _ _ fun _ _ => dp _ _),
    fun i => cZ _ (Commute.sum_left _ _ _ fun _ _ => xr _ _) (W.total_r t i),
    fun a => by rw [← add_sub_assoc]; exact eig a, fun s u a b => pos _ fun y => ?_, ?_⟩
  --> i j : Fin N
  --> ⊢ W.p i * W.r t j = W.r t j * W.p i + ((if i = (finRotate N) j then 1 else 0) - if i = j then 1 else 0) • 1
  · simp only [p, sub_mul, mul_sub, smul_mul_assoc, mul_smul_comm, (W.total_r t j).eq, dr]; /-> ⊢ W.r t j * W.d i + … - (↑N)⁻¹ • (W.r t j * ∑ j, W.d j) = W.r t j * W.d i - (↑N)⁻¹ • (W.r t j * ∑ j, W.d j) + ((if i = (finRotate N) j then 1 else 0) - if i = j then 1 else 0) • 1 -/ abel
  --> s u : Fin N → ℝ;  a b : A;  y : V
  --> ⊢ 0 ≤ ⟪y, (W.π (cform ((ham w W.p fun i => W.r t i + s i • 1) + (ε • Λ - ω (ham w W.p (W.r t) + ε • Λ) • 1) + (δ + ∑ i, u i ^ 2 / 2) • 1) (∑ i, u i • W.p i) a b)) y⟫
  · have := W.boost S hx hd w (t + s) (low _) u (W.π a y) (W.π b y)
    --> this : (E - ∑ i, u i ^ 2 / 2) * (⟪(W.π a) y, (W.π a) y⟫ + ⟪(W.π b) y, (W.π b) y⟫) ≤ ⟪(W.π a) y, (W.π (ham w W.p (W.r (t + s)))) ((W.π a) y)⟫ + ⟪(W.π b) y, (W.π (ham w W.p (W.r (t + s)))) ((W.π b) y)⟫ + ⟪(W.π a) y, (W.π (∑ i, u i • W.p i)) ((W.π b) y)⟫ - ⟪(W.π b) y, (W.π (∑ i, u i • W.p i)) ((W.π a) y)⟫
    rw [show (fun i => W.r t i + s i • 1) = W.r (t + s) by ext i; /-> i : Fin N  ⊢ W.r t i + s i • 1 = W.r (t + s) i -/ simp [r, add_smul, add_assoc]]
    --> ⊢ 0 ≤ ⟪y, (W.π (cform (ham w W.p (W.r (t + s)) + … + (δ + ∑ i, u i ^ 2 / 2) • 1) (∑ i, u i • W.p i) a b)) y⟫
    have l : ∀ v, 0 ≤ ε * ⟪v, W.π Λ v⟫ := fun v => by
      --> hv : ‖v✝‖ = 1;  lt : ⟪v✝, (W.π (ham w W.p (W.r t))) v✝⟫ < E + δ
      --> small : ⟪v✝, (W.π Λ) v✝⟫ * ε < E + δ - ⟪v✝, (W.π (ham w W.p (W.r t))) v✝⟫  ⊢ 0 ≤ ε * ⟪v, (W.π Λ) v⟫
      simp only [eΛ, map_add, map_mul, LinearMap.add_apply, Module.End.mul_apply, inner_add_right, W.adj, real_inner_self_eq_norm_sq]
      --> ⊢ 0 ≤ ε * (‖(W.π (∑ i, W.x i)) v‖ ^ 2 + ‖(W.π (∑ i, W.d i)) v‖ ^ 2)
      positivity
    generalize ω (ham w W.p (W.r t) + ε • Λ) = E' at top
    --> E' : ℝ;  top : E' ≤ E + δ
    --> ⊢ 0 ≤ ⟪y, (W.π (cform (ham w W.p (W.r (t + s)) + (ε • Λ - E' • 1) + (δ + ∑ i, u i ^ 2 / 2) • 1) (∑ i, u i • W.p i) a b)) y⟫
    simp only [cform, map_add, map_sub, map_smul, map_mul, map_one, LinearMap.add_apply, LinearMap.sub_apply, LinearMap.smul_apply,
      Module.End.mul_apply, Module.End.one_apply, inner_add_right, inner_sub_right, real_inner_smul_right, W.adj]
    linarith [l (W.π a y), l (W.π b y), mul_le_mul_of_nonneg_right top
      (add_nonneg (real_inner_self_nonneg (x := W.π a y)) (real_inner_self_nonneg (x := W.π b y)))]
  --> ⊢ ω (ham w W.p (W.r t)) ≤ e
  · have : 0 ≤ ε * ω Λ := mul_nonneg hε.le (by rw [eΛ, map_add]; /-> ⊢ 0 ≤ ω (star (∑ i, W.x i) * ∑ i, W.x i) + ω (star (∑ i, W.d i) * ∑ i, W.d i) -/ exact add_nonneg (sq _) (sq _))
    rw [map_add, map_smul, smul_eq_mul] at top
    --> top : ω (ham w W.p (W.r t)) + ε * ω Λ ≤ E + δ
    linarith

end Weyl
end FPUT
end

/-! # Averaging over the ring's symmetries, and unrolling it into a chain of letters -/
noncomputable section
namespace FPUT
open Finset
set_option maxHeartbeats 1000000

variable {A : Type} [Ring A] [Algebra ℝ A] [StarRing A] [StarModule ℝ A] {N : ℕ} {w : ℕ → ℝ} {δ e : ℝ}

lemma map_pol {B : Type} [Ring B] [Algebra ℝ B] (τ : A →ₐ[ℝ] B) (f a) : τ (pol f a) = pol f (τ a) := by simp [pol]

lemma commute_pol {a b : A} (h : Commute a b) (f) : Commute (pol f a) b :=
  (((((Commute.one_left _).smul_left _).add_left (h.smul_left _)).add_left ((h.mul_left h).smul_left _)).add_left
    (((h.mul_left h).mul_left h).smul_left _)).add_left ((((h.mul_left h).mul_left h).mul_left h).smul_left _)

def Loop.Symmetric [NeZero N] (L : Loop A (fun i : ZMod N => i + 1) w δ e) : Prop :=
  ∀ (n : ZMod N) (s : Bool), ∃ τ : A →ₐ[ℝ] A, (∀ a, L.ω (τ a) = L.ω a) ∧
    (∀ i, τ (L.p i) = if s then -L.p (n - i) else L.p (i + n)) ∧ ∀ i, τ (L.r i) = L.r (if s then n - i - 1 else i + n)

theorem Loop.average [NeZero N] (L : Loop A (finRotate N) w δ e) :
    ∃ L' : Loop (ZMod N × Bool → A) (fun i : ZMod N => i + 1) w δ e, L'.Symmetric := by
  obtain ⟨φ, hφ⟩ : ∃ φ : ZMod N ≃ Fin N, ∀ i, finRotate N (φ i) = φ (i + 1) := by
    obtain ⟨n, rfl⟩ := Nat.exists_eq_succ_of_ne_zero (NeZero.ne N)
    --> n : ℕ;  L : Loop A (⇑(finRotate n.succ)) w δ e
    --> ⊢ ∃ φ, ∀ (i : ZMod n.succ), (finRotate n.succ) (φ i) = φ (i + 1)
    exact ⟨Equiv.refl _, fun i => finRotate_apply (n := n + 1) i⟩
  let σ (g : ZMod N × Bool) : ZMod N ≃ Fin N := (if g.2 then Equiv.addLeft g.1 else Equiv.subLeft g.1).trans φ
  let ρ (g : ZMod N × Bool) : ZMod N ≃ Fin N := (if g.2 then Equiv.addLeft g.1 else Equiv.subLeft (g.1 - 1)).trans φ
  let ε (g : ZMod N × Bool) : ℝ := if g.2 then 1 else -1
  have εε : ∀ g, ε g * ε g = 1 := by rintro ⟨c, _ | _⟩ <;> simp [ε]
  have hN : (0 : ℝ) < N := by exact_mod_cast NeZero.pos N
  obtain ⟨ω, hω⟩ : ∃ ω : (ZMod N × Bool → A) →ₗ[ℝ] ℝ, ∀ a, ω a = (N * 2 : ℝ)⁻¹ * ∑ g, L.ω (a g) :=
    ⟨(N * 2 : ℝ)⁻¹ • ∑ g, L.ω ∘ₗ LinearMap.proj g, by simp⟩
  have le : ∀ a x, (∀ g, L.ω (a g) ≤ x) → ω a ≤ x := fun a x h => by
    --> a : ZMod N × Bool → A;  x : ℝ;  h : ∀ (g : ZMod N × Bool), L.ω (a g) ≤ x  ⊢ ω a ≤ x
    rw [hω, inv_mul_le_iff₀ (by positivity)]; /-> ⊢ ∑ g, L.ω (a g) ≤ ↑N * 2 * x -/ simpa using sum_le_sum (s := univ) fun g _ => h g
  have ge : ∀ a x, (∀ g, x ≤ L.ω (a g)) → x ≤ ω a := fun a x h => by simpa using le (-a) (-x) fun g => by simpa using h g
  have eq : ∀ a x, (∀ g, L.ω (a g) = x) → ω a = x := fun a x h => le_antisymm (le a x fun g => (h g).le) (ge a x fun g => (h g).ge)
  let p (i : ZMod N) (g : ZMod N × Bool) := ε g • L.p (σ g i)
  let r (i : ZMod N) (g : ZMod N × Bool) := L.r (ρ g i)
  have hH : ∀ (r : ZMod N → ZMod N × Bool → A) (r' : Fin N → A) g, (∀ i, r i g = r' (ρ g i)) → ham w p r g = ham w L.p r' := by
    intro r r' g h
    --> r' : Fin N → A;  g : ZMod N × Bool;  h : ∀ (i : ZMod N), r i g = r' ((ρ g) i)
    simp only [ham, sum_add_distrib, Pi.add_apply, Finset.sum_apply]
    --> ⊢ ∑ x, ((-1 / 2) • (p x * p x)) g + ∑ x, pol w (r x) g = ∑ x, (-1 / 2) • (L.p x * L.p x) + ∑ x, pol w (r' x)
    congr 1
    --> ⊢ ∑ x, ((-1 / 2) • (p x * p x)) g = ∑ x, (-1 / 2) • (L.p x * L.p x)
    · exact Fintype.sum_equiv (σ g) _ _ fun i => by simp [p, smul_smul, εε]
    --> ⊢ ∑ x, pol w (r x) g = ∑ x, pol w (r' x)
    · exact Fintype.sum_equiv (ρ g) _ _ fun i => by simp [pol, h]
  refine ⟨⟨p, r, fun _ => L.Z, ω, eq _ _ fun _ => L.one, fun a => by simp [hω, L.sym], fun a => ge _ _ fun g => L.pos _,
    fun i => by ext g; simp [p, L.sp], fun i => by ext g; simp [r, L.sr], by ext g; /-> g : ZMod N × Bool  ⊢ star (fun x => L.Z) g = L.Z -/ simp [L.sZ],
    fun i j => funext fun g => (((L.pp _ _).smul_left _).smul_right _).eq, fun i j => funext fun g => (L.rr _ _).eq, fun i j => ?_,
    fun i => funext fun g => ((L.Zp _).smul_right _).eq, fun i => funext fun g => (L.Zr _).eq,
    fun a => eq _ _ fun g => ?_, fun t u a b => ge _ _ fun g => ?_, le _ _ fun g => ?_⟩, fun n s => ?_⟩
  --> i j : ZMod N  ⊢ p i * r j = r j * p i + ((if i = j + 1 then 1 else 0) - if i = j then 1 else 0) • 1
  · ext g
    --> g : ZMod N × Bool
    --> ⊢ (p i * r j) g = (r j * p i + ((if i = j + 1 then 1 else 0) - if i = j then 1 else 0) • 1) g
    simp only [p, r, Pi.mul_apply, Pi.add_apply, Pi.smul_apply, Pi.one_apply, smul_mul_assoc, mul_smul_comm, L.pr, smul_add, smul_smul]
    --> ⊢ ε g • (L.r ((ρ g) j) * L.p ((σ g) i)) + (ε g * ((if (σ g) i = (finRotate N) ((ρ g) j) then 1 else 0) - if (σ g) i = (ρ g) j then 1 else 0)) • 1 = ε g • (L.r ((ρ g) j) * L.p ((σ g) i)) + …
    congr 2
    --> ⊢ ε g * … = (if i = j + 1 then 1 else 0) - if i = j then 1 else 0
    obtain ⟨c, _ | _⟩ := g
    --> c : ZMod N
    --> ⊢ ε (c, false) * ((if (σ (c, false)) i = (finRotate N) ((ρ (c, false)) j) then 1 else 0) - if (σ (c, false)) i = (ρ (c, false)) j then 1 else 0) = …
    · have h1 : c - i = c - 1 - j + 1 ↔ i = j := by constructor <;> intro h <;> linear_combination -h
      have h2 : c - i = c - 1 - j ↔ i = j + 1 := by constructor <;> intro h <;> linear_combination -h
      simp [σ, ρ, ε, hφ, -finRotate_apply, h1, h2]
    --> c : ZMod N
    --> ⊢ ε (c, true) * ((if (σ (c, true)) i = (finRotate N) ((ρ (c, true)) j) then 1 else 0) - if (σ (c, true)) i = (ρ (c, true)) j then 1 else 0) = …
    · simp [σ, ρ, ε, hφ, -finRotate_apply, add_assoc]
  --> a : ZMod N × Bool → A;  g : ZMod N × Bool  ⊢ L.ω ((a * (ham w p r + fun x => L.Z)) g) = 0
  · rw [Pi.mul_apply, Pi.add_apply, hH r L.r g fun _ => rfl]; /-> ⊢ L.ω (a g * (ham w L.p L.r + L.Z)) = 0 -/ exact L.eig _
  --> t u : ZMod N → ℝ;  a b : ZMod N × Bool → A;  g : ZMod N × Bool
  --> ⊢ 0 ≤ L.ω (cform (((ham w p fun i => r i + t i • 1) + fun x => L.Z) + (δ + ∑ i, u i ^ 2 / 2) • 1) (∑ i, u i • p i) a b g)
  · refine (L.ground (t ∘ (ρ g).symm) (fun i => u ((σ g).symm i) * ε g) (a g) (b g)).trans_eq ?_
    --> ⊢ L.ω (cform ((ham w L.p fun i => L.r i + (t ∘ ⇑(ρ g).symm) i • 1) + L.Z + (δ + ∑ i, (u ((σ g).symm i) * ε g) ^ 2 / 2) • 1) (∑ i, (u ((σ g).symm i) * ε g) • L.p i) (a g) (b g)) = …
    show _ = L.ω (cform (ham w p (fun i => r i + t i • 1) g + L.Z + (δ + ∑ i, u i ^ 2 / 2) • 1) ((∑ i, u i • p i) g) (a g) (b g))
    --> ⊢ … = L.ω (cform (ham w p (fun i => r i + t i • 1) g + L.Z + (δ + ∑ i, u i ^ 2 / 2) • 1) ((∑ i, u i • p i) g) (a g) (b g))
    rw [hH _ (fun i => L.r i + (t ∘ (ρ g).symm) i • 1) g (by simp [r]), ← (σ g).sum_comp, ← (σ g).sum_comp]
    --> ⊢ L.ω (cform (… + (δ + ∑ i, (u ((σ g).symm ((σ g) i)) * ε g) ^ 2 / 2) • 1) (∑ i, (u ((σ g).symm ((σ g) i)) * ε g) • L.p ((σ g) i)) (a g) (b g)) = L.ω (cform ((ham w L.p fun i => L.r i + (t ∘ ⇑(ρ g).symm) i • 1) + L.Z + (δ + ∑ i, u i ^ 2 / 2) • 1) ((∑ i, u i • p i) g) (a g) (b g))
    simp [p, mul_pow, sq (ε g), εε, mul_smul]
  --> g : ZMod N × Bool  ⊢ L.ω (ham w p r g) ≤ e
  · rw [hH r L.r g fun _ => rfl]; /-> ⊢ L.ω (ham w L.p L.r) ≤ e -/ exact L.energy
  --> n : ZMod N;  s : Bool  ⊢ (long)
  · let f (g : ZMod N × Bool) : ZMod N × Bool := (if g.2 then g.1 + n else g.1 - n, xor g.2 s)
    have hf : f.Bijective := Finite.injective_iff_bijective.1 (by rintro ⟨c, _ | _⟩ ⟨d, _ | _⟩ <;> simp [f])
    refine ⟨⟨⟨⟨⟨fun a g => a (f g), rfl⟩, fun _ _ => rfl⟩, rfl, fun _ _ => rfl⟩, fun _ => rfl⟩, fun a => ?_, fun i => ?_, fun i => ?_⟩
    --> a : ZMod N × Bool → A  ⊢ (long)
    · simp only [hω]; congr 1; /-> ⊢ ∑ g, L.ω ({ toFun := fun a g => a (f g), map_one' := ⋯, map_mul' := ⋯, map_zero' := ⋯, map_add' := ⋯, commutes' := ⋯ } a g) = ∑ g, L.ω (a g) -/ exact hf.sum_comp fun g => L.ω (a g)
    --> i : ZMod N  ⊢ (long)
    · ext ⟨c, _ | _⟩ <;> cases s <;> simp [f, p, ε, σ] <;> congr 2 <;> ring
    --> i : ZMod N  ⊢ (long)
    · ext ⟨c, _ | _⟩ <;> cases s <;> simp [f, r, ρ] <;> congr 2 <;> ring

/-- Even letters are `i` times the momenta, and odd letters are the stretches between them. -/
def sgn (j : ℕ) : ℝ := if j % 2 = 1 then 1 else -1

/-- The derivatives of a letter's energy. -/
def hm (w : ℕ → ℝ) (j n : ℕ) : ℝ := if j % 2 = 1 then w n else if n = 2 then -1 else 0

/-- The derivatives at `t`. -/
def taylor (w : ℕ → ℝ) (t : ℝ) (n : ℕ) : ℝ := ∑ m ∈ range (5 - n), w (n + m) * t ^ m / m.factorial

def pushed (w : ℕ → ℝ) (j : ℕ) (s : ℝ) (n : ℕ) : ℝ := if j % 2 = 1 ∧ n ≠ 0 then taylor w s n else hm w j n

def kicked (j : ℕ) (s : ℝ) (n : ℕ) : ℝ := if j % 2 = 0 ∧ n = 1 then s else 0

def cost (w : ℕ → ℝ) (j : ℕ) (s : ℝ) : ℝ := if j % 2 = 1 then taylor w s 0 - w 0 else s ^ 2 / 2

structure Chain (A : Type) [Ring A] [Algebra ℝ A] [StarRing A] (N : ℕ) (w : ℕ → ℝ) (δ e : ℝ) where
  z : ℕ → A
  K : A
  ω : A →ₗ[ℝ] ℝ
  one : ω 1 = 1
  sym : ∀ a, ω (star a) = ω a
  pos : ∀ a, 0 ≤ ω (star a * a)
  sz : ∀ j, star (z j) = sgn j • z j
  scal : ∀ i j, ∃ c : ℝ, z i * z j = z j * z i + c • 1
  comm : ∀ i j, i < 2 * N → 0 < j → j + 1 < 2 * N →
    z i * z j = z j * z i + ((if j = i - 1 then 1 else 0) - (if j = i + 1 then 1 else 0) : ℝ) • 1
  move : ∀ n, ∃ τ : A →ₐ[ℝ] A, (∀ a, ω (τ a) = ω a) ∧ ∀ j, τ (z j) = z (j + 2 * n)
  flip : ∀ n, ∃ τ : A →ₐ[ℝ] A, (∀ a, ω (τ a) = ω a) ∧ ∀ j ≤ 2 * n, τ (z j) = sgn j • z (2 * n - j)
  eig : ∀ a, ω (a * K) = 0
  sK : star K = K
  loc : ∀ L ≤ N, ∀ j, 0 < j → j + 1 < 2 * L → Commute (K - ∑ i ∈ range (2 * L), pol (hm w i) (z i)) (z j)
  ground : ∀ L ≤ N, ∀ (s : ℕ → ℝ) a b, 0 ≤ ω (cform (K + (δ + ∑ i ∈ range (2 * L), cost w i (s i)) • 1
    + ∑ i ∈ range (2 * L), (pol (pushed w i (s i)) (z i) - pol (hm w i) (z i))) (∑ i ∈ range (2 * L), pol (kicked i (s i)) (z i)) a b)
  energy : N * ω ((-1 / 2 : ℝ) • (z 2 * z 2) + pol w (z 3)) ≤ e

lemma unroll_sum {M : Type} [AddCommMonoid M] [NeZero N] {L : ℕ} (h : L ≤ N) (f : ℕ → M) :
    ∑ j ∈ range (2 * L), f j = ∑ i : ZMod N, if i.val < L then f (2 * i.val) + f (2 * i.val + 1) else 0 := by
  have a : ∀ L, ∑ j ∈ range (2 * L), f j = ∑ i ∈ range L, (f (2 * i) + f (2 * i + 1)) := fun L => by
    --> h : L✝ ≤ N  ⊢ ∑ j ∈ range (2 * L), f j = ∑ i ∈ range L, (f (2 * i) + f (2 * i + 1))
    induction L with
    --> h : L ≤ N  ⊢ ∑ j ∈ range (2 * 0), f j = ∑ i ∈ range 0, (f (2 * i) + f (2 * i + 1))
    | zero => simp
    --> h : ∑ j ∈ range (2 * L), f j = ∑ i ∈ range L, (f (2 * i) + f (2 * i + 1))
    --> ⊢ ∑ j ∈ range (2 * (L + 1)), f j = ∑ i ∈ range (L + 1), (f (2 * i) + f (2 * i + 1))
    | succ L h => rw [Nat.mul_succ, sum_range_succ, sum_range_succ, sum_range_succ, h, add_assoc]
  obtain ⟨n, rfl⟩ := Nat.exists_eq_succ_of_ne_zero (NeZero.ne N)
  --> n : ℕ;  h : L ≤ n.succ
  refine Eq.trans ?_ (Finset.sum_range (n := n + 1) fun i => if i < L then f (2 * i) + f (2 * i + 1) else 0)
  --> ⊢ ∑ j ∈ range (2 * L), f j = ∑ i ∈ range (n + 1), if i < L then f (2 * i) + f (2 * i + 1) else 0
  rw [a, ← sum_filter]; congr 1; ext i; simp; /-> i : ℕ  ⊢ i < L → i ≤ n -/ omega

theorem Loop.unroll [NeZero N] (L : Loop A (fun i : ZMod N => i + 1) w δ e) (hL : L.Symmetric) : Nonempty (Chain A N w δ e) := by
  obtain ⟨z, z0, z1⟩ : ∃ z : ℕ → A, (∀ i, z (2 * i) = L.p i) ∧ ∀ i, z (2 * i + 1) = L.r i :=
    ⟨fun j => if j % 2 = 1 then L.r (j / 2 : ℕ) else L.p (j / 2 : ℕ), by simp, fun i => by simp [show (2 * i + 1) / 2 = i by omega]⟩
  have inj : ∀ {i j : ℕ}, i < N → j < N → ((i : ZMod N) = j ↔ i = j) := fun hi hj => by
    --> hi : i✝ < N;  hj : j✝ < N  ⊢ ↑i✝ = ↑j✝ ↔ i✝ = j✝
    rw [ZMod.natCast_eq_natCast_iff', Nat.mod_eq_of_lt hi, Nat.mod_eq_of_lt hj]
  have comm : ∀ i j, i < 2 * N → 0 < j → j + 1 < 2 * N →
      z i * z j = z j * z i + ((if j = i - 1 then 1 else 0) - (if j = i + 1 then 1 else 0) : ℝ) • 1 := by
    intro i j h1 h2 h3
    --> i j : ℕ;  h1 : i < 2 * N;  h2 : 0 < j;  h3 : j + 1 < 2 * N
    obtain ⟨i, rfl | rfl⟩ := i.even_or_odd' <;> obtain ⟨j, rfl | rfl⟩ := j.even_or_odd' <;> simp only [z0, z1]
    --> h1 : 2 * i < 2 * N;  h2 : 0 < 2 * j;  h3 : 2 * j + 1 < 2 * N
    --> ⊢ L.p ↑i * L.p ↑j = L.p ↑j * L.p ↑i + ((if 2 * j = 2 * i - 1 then 1 else 0) - if 2 * j = 2 * i + 1 then 1 else 0) • 1
    · rw [if_neg (by omega), if_neg (by omega)]; /-> ⊢ L.p ↑i * L.p ↑j = L.p ↑j * L.p ↑i + (0 - 0) • 1 -/ simpa using (L.pp _ _).eq
    --> h1 : 2 * i < 2 * N;  h2 : 0 < 2 * j + 1;  h3 : 2 * j + 1 + 1 < 2 * N
    --> ⊢ L.p ↑i * L.r ↑j = L.r ↑j * L.p ↑i + ((if 2 * j + 1 = 2 * i - 1 then 1 else 0) - if 2 * j + 1 = 2 * i + 1 then 1 else 0) • 1
    · rw [L.pr, ← Nat.cast_add_one]
      --> ⊢ L.r ↑j * L.p ↑i + ((if ↑i = ↑(j + 1) then 1 else 0) - if ↑i = ↑j then 1 else 0) • 1 = …
      congr 3 <;> refine if_congr ((inj ?_ ?_).trans ?_) rfl rfl <;> omega
    --> h1 : 2 * i + 1 < 2 * N;  h2 : 0 < 2 * j;  h3 : 2 * j + 1 < 2 * N
    --> ⊢ L.r ↑i * L.p ↑j = L.p ↑j * L.r ↑i + ((if 2 * j = 2 * i + 1 - 1 then 1 else 0) - if 2 * j = 2 * i + 1 + 1 then 1 else 0) • 1
    · rw [L.pr, ← Nat.cast_add_one, add_assoc, ← add_smul,
        if_congr (Q := 2 * j = 2 * i + 1 + 1) (P := (j : ZMod N) = (i + 1 : ℕ)) ?_ rfl rfl,
        if_congr (Q := 2 * j = 2 * i + 1 - 1) ((inj (i := j) (j := i) (by omega) (by omega)).trans (by omega)) rfl rfl]
      --> ⊢ L.r ↑i * L.p ↑j = L.r ↑i * L.p ↑j + (((if 2 * j = 2 * i + 1 + 1 then 1 else 0) - if 2 * j = 2 * i + 1 - 1 then 1 else 0) + …) • 1
      · simp
      --> ⊢ ↑j = ↑(i + 1) ↔ 2 * j = 2 * i + 1 + 1
      · by_cases h : i + 1 = N
        --> h : i + 1 = N
        · rw [h, ZMod.natCast_self, ← Nat.cast_zero, inj (by omega) (by omega)]; /-> ⊢ j = 0 ↔ 2 * j = 2 * i + 1 + 1 -/ omega
        --> h : ¬i + 1 = N
        · rw [inj (by omega) (by omega)]; /-> ⊢ j = i + 1 ↔ 2 * j = 2 * i + 1 + 1 -/ omega
    --> h1 : 2 * i + 1 < 2 * N;  h2 : 0 < 2 * j + 1;  h3 : 2 * j + 1 + 1 < 2 * N
    --> ⊢ L.r ↑i * L.r ↑j = L.r ↑j * L.r ↑i + ((if 2 * j + 1 = 2 * i + 1 - 1 then 1 else 0) - if 2 * j + 1 = 2 * i + 1 + 1 then 1 else 0) • 1
    · rw [if_neg (by omega), if_neg (by omega)]; /-> ⊢ L.r ↑i * L.r ↑j = L.r ↑j * L.r ↑i + (0 - 0) • 1 -/ simpa using (L.rr _ _).eq
  have h0 : ∀ i (a : A), pol (hm w (2 * i)) a = (-1 / 2 : ℝ) • (a * a) := fun i a => by simp [pol, hm]
  have h1 : ∀ i (a : A), pol (hm w (2 * i + 1)) a = pol w a := fun i a => by simp [pol, hm]
  refine ⟨z, ham w L.p L.r + L.Z, L.ω, L.one, L.sym, L.pos, fun j => ?_, fun i j => ?_, comm, fun n => ?_, fun n => ?_, L.eig,
    by rw [star_add, L.sZ, star_ham w L.sp L.sr],
    fun M hM j j0 j1 => ?_, fun M hM s a b => ?_, ?_⟩
  --> j : ℕ  ⊢ star (z j) = sgn j • z j
  · obtain ⟨j, rfl | rfl⟩ := j.even_or_odd' <;> simp [z0, z1, sgn, L.sp, L.sr]
  --> i j : ℕ  ⊢ ∃ c, z i * z j = z j * z i + c • 1
  · obtain ⟨i, rfl | rfl⟩ := i.even_or_odd' <;> obtain ⟨j, rfl | rfl⟩ := j.even_or_odd' <;> simp only [z0, z1]
    --> ⊢ ∃ c, L.p ↑i * L.p ↑j = L.p ↑j * L.p ↑i + c • 1
    · exact ⟨0, by simpa using (L.pp _ _).eq⟩
    --> ⊢ ∃ c, L.p ↑i * L.r ↑j = L.r ↑j * L.p ↑i + c • 1
    · exact ⟨_, L.pr _ _⟩
    --> ⊢ ∃ c, L.r ↑i * L.p ↑j = L.p ↑j * L.r ↑i + c • 1
    · obtain ⟨c, h⟩ : ∃ c : ℝ, L.p j * L.r i = L.r i * L.p j + c • 1 := ⟨_, L.pr _ _⟩
      exact ⟨-c, by simp [h]⟩
    --> ⊢ ∃ c, L.r ↑i * L.r ↑j = L.r ↑j * L.r ↑i + c • 1
    · exact ⟨0, by simpa using (L.rr _ _).eq⟩
  --> n : ℕ  ⊢ ∃ τ, (∀ (a : A), L.ω (τ a) = L.ω a) ∧ ∀ (j : ℕ), τ (z j) = z (j + 2 * n)
  · obtain ⟨τ, a, b, c⟩ := hL n false
    --> τ : A →ₐ[ℝ] A;  a : ∀ (a : A), L.ω (τ a) = L.ω a
    --> b : ∀ (i : ZMod N), τ (L.p i) = if false = true then -L.p (↑n - i) else L.p (i + ↑n)
    --> c : ∀ (i : ZMod N), τ (L.r i) = L.r (if false = true then ↑n - i - 1 else i + ↑n)
    refine ⟨τ, a, fun j => ?_⟩
    --> j : ℕ
    obtain ⟨j, rfl | rfl⟩ := j.even_or_odd'
    --> ⊢ τ (z (2 * j)) = z (2 * j + 2 * n)
    · simp [← mul_add, z0, b]
    --> ⊢ τ (z (2 * j + 1)) = z (2 * j + 1 + 2 * n)
    · rw [show 2 * j + 1 + 2 * n = 2 * (j + n) + 1 by ring]; /-> ⊢ τ (z (2 * j + 1)) = z (2 * (j + n) + 1) -/ simp [z1, c]
  --> n : ℕ  ⊢ ∃ τ, (∀ (a : A), L.ω (τ a) = L.ω a) ∧ ∀ j ≤ 2 * n, τ (z j) = sgn j • z (2 * n - j)
  · obtain ⟨τ, a, b, c⟩ := hL n true
    --> τ : A →ₐ[ℝ] A;  a : ∀ (a : A), L.ω (τ a) = L.ω a
    --> b : ∀ (i : ZMod N), τ (L.p i) = if true = true then -L.p (↑n - i) else L.p (i + ↑n)
    --> c : ∀ (i : ZMod N), τ (L.r i) = L.r (if true = true then ↑n - i - 1 else i + ↑n)
    refine ⟨τ, a, fun j hj => ?_⟩
    --> j : ℕ;  hj : j ≤ 2 * n
    obtain ⟨j, rfl | rfl⟩ := j.even_or_odd'
    --> hj : 2 * j ≤ 2 * n  ⊢ τ (z (2 * j)) = sgn (2 * j) • z (2 * n - 2 * j)
    · rw [← Nat.mul_sub, z0, z0, Nat.cast_sub (by omega)]; /-> ⊢ τ (L.p ↑j) = sgn (2 * j) • L.p (↑n - ↑j) -/ simp [b, sgn]
    --> hj : 2 * j + 1 ≤ 2 * n  ⊢ τ (z (2 * j + 1)) = sgn (2 * j + 1) • z (2 * n - (2 * j + 1))
    · rw [show 2 * n - (2 * j + 1) = 2 * (n - j - 1) + 1 by omega, z1, z1, Nat.cast_sub (by omega), Nat.cast_sub (by omega)]
      --> ⊢ τ (L.r ↑j) = sgn (2 * j + 1) • L.r (↑n - ↑j - ↑1)
      simp [c, sgn]
  --> M : ℕ;  hM : M ≤ N;  j : ℕ;  j0 : 0 < j;  j1 : j + 1 < 2 * M
  --> ⊢ Commute (ham w L.p L.r + L.Z - ∑ i ∈ range (2 * M), pol (hm w i) (z i)) (z j)
  · rw [add_sub_right_comm, unroll_sum hM, ham, ← sum_sub_distrib]
    --> ⊢ Commute (∑ x, ((-1 / 2) • (L.p x * L.p x) + pol w (L.r x) - if x.val < M then pol (hm w (2 * x.val)) (z (2 * x.val)) + pol (hm w (2 * x.val + 1)) (z (2 * x.val + 1)) else 0) + L.Z) (z j)
    refine (Commute.sum_left _ _ _ fun i _ => ?_).add_left ?_
    --> i : ZMod N;  x✝ : i ∈ univ
    --> ⊢ Commute ((-1 / 2) • (L.p i * L.p i) + pol w (L.r i) - if i.val < M then pol (hm w (2 * i.val)) (z (2 * i.val)) + pol (hm w (2 * i.val + 1)) (z (2 * i.val + 1)) else 0) (z j)
    · split_ifs with h
      --> h : i.val < M  ⊢ Commute (… - (… + …)) (z j)
      · simp [h0, h1, z0, z1]
      --> h : ¬i.val < M  ⊢ Commute ((-1 / 2) • (L.p i * L.p i) + pol w (L.r i) - 0) (z j)
      have hi := i.val_lt
      --> hi : i.val < N
      have c : ∀ k, 2 * M ≤ k → k < 2 * N → Commute (z k) (z j) := fun k _ hk => by
        --> k : ℕ;  x✝ : 2 * M ≤ k;  hk : k < 2 * N  ⊢ Commute (z k) (z j)
        show _ = _
        --> ⊢ z k * z j = z j * z k
        rw [comm k j hk j0 (by omega), if_neg (by omega), if_neg (by omega)]; /-> ⊢ z j * z k + (0 - 0) • 1 = z j * z k -/ simp
      have a := c (2 * i.val) (by omega) (by omega)
      --> a : Commute (z (2 * i.val)) (z j)
      have b := c (2 * i.val + 1) (by omega) (by omega)
      --> b : Commute (z (2 * i.val + 1)) (z j)
      simp only [z0, z1, ZMod.natCast_zmod_val] at a b
      --> a : Commute (L.p i) (z j);  b : Commute (L.r i) (z j)
      rw [sub_zero]; /-> ⊢ Commute ((-1 / 2) • (L.p i * L.p i) + pol w (L.r i)) (z j) -/ exact ((a.mul_left a).smul_left _).add_left (commute_pol b _)
    --> ⊢ Commute L.Z (z j)
    · obtain ⟨j, rfl | rfl⟩ := j.even_or_odd' <;> simp [z0, z1, L.Zp, L.Zr]
  --> M : ℕ;  hM : M ≤ N;  s : ℕ → ℝ;  a b : A
  --> ⊢ 0 ≤ L.ω (cform (ham w L.p L.r + L.Z + (δ + ∑ i ∈ range (2 * M), cost w i (s i)) • 1 + ∑ i ∈ range (2 * M), (pol (pushed w i (s i)) (z i) - pol (hm w i) (z i))) (∑ i ∈ range (2 * M), pol (kicked i (s i)) (z i)) a b)
  · refine (L.ground (fun i => if i.val < M then s (2 * i.val + 1) else 0) (fun i => if i.val < M then s (2 * i.val) else 0) a b).trans_eq ?_
    --> ⊢ L.ω (cform ((ham w L.p fun i => L.r i + (if i.val < M then s (2 * i.val + 1) else 0) • 1) + L.Z + (δ + ∑ i, (if i.val < M then s (2 * i.val) else 0) ^ 2 / 2) • 1) (∑ i, (if i.val < M then s (2 * i.val) else 0) • L.p i) a b) = …
    congr 2
    --> ⊢ (ham w L.p fun i => L.r i + (if i.val < M then s (2 * i.val + 1) else 0) • 1) + L.Z + (δ + ∑ i, (if i.val < M then s (2 * i.val) else 0) ^ 2 / 2) • 1 = ham w L.p L.r + L.Z + (δ + ∑ i ∈ range (2 * M), cost w i (s i)) • 1 + ∑ i ∈ range (2 * M), (pol (pushed w i (s i)) (z i) - pol (hm w i) (z i))
    · have : ∀ (H H' U U' Y d : A), H' + U' = H + U + Y → H' + L.Z + (d + U') = H + L.Z + (d + U) + Y := fun H H' U U' Y d h => by
        --> H H' U U' Y d : A;  h : H' + U' = H + U + Y  ⊢ H' + L.Z + (d + U') = H + L.Z + (d + U) + Y
        rw [eq_sub_of_add_eq h]; /-> ⊢ H + U + Y - U' + L.Z + (d + U') = H + L.Z + (d + U) + Y -/ abel
      simp only [add_smul]
      --> ⊢ … + (δ • 1 + (∑ i, …) • 1) = ham w L.p L.r + L.Z + (δ • 1 + (∑ i ∈ range (2 * M), cost w i (s i)) • 1) + …
      apply this
      --> ⊢ … + … = ham w L.p L.r + … + …
      simp only [unroll_sum hM, ham, sum_smul, ← sum_add_distrib]
      refine sum_congr rfl fun i _ => ?_
      --> i : ZMod N;  x✝ : i ∈ univ  ⊢ (long)
      split_ifs
      --> h✝ : i.val < M  ⊢ (long)
      · simp only [z0, z1, ZMod.natCast_zmod_val]
        --> ⊢ (-1 / 2) • (L.p i * L.p i) + pol w (L.r i + s (2 * i.val + 1) • 1) + (s (2 * i.val) ^ 2 / 2) • 1 = (-1 / 2) • (L.p i * L.p i) + pol w (L.r i) + (cost w (2 * i.val) (s (2 * i.val)) + cost w (2 * i.val + 1) (s (2 * i.val + 1))) • 1 + (pol (pushed w (2 * i.val) (s (2 * i.val))) (L.p i) - pol (hm w (2 * i.val)) (L.p i) + (pol (pushed w (2 * i.val + 1) (s (2 * i.val + 1))) (L.r i) - pol (hm w (2 * i.val + 1)) (L.r i)))
        simp [pol, pushed, hm, cost, taylor, sum_range_succ, Nat.factorial, mul_add, add_mul]
        module
      --> h✝ : ¬i.val < M
      --> ⊢ (-1 / 2) • (L.p i * L.p i) + pol w (L.r i + 0 • 1) + (0 ^ 2 / 2) • 1 = (-1 / 2) • (L.p i * L.p i) + pol w (L.r i) + 0 • 1 + 0
      · simp
    --> ⊢ ∑ i, (if i.val < M then s (2 * i.val) else 0) • L.p i = ∑ i ∈ range (2 * M), pol (kicked i (s i)) (z i)
    · rw [unroll_sum hM]
      --> ⊢ … = ∑ i, if i.val < M then pol (kicked (2 * i.val) (s (2 * i.val))) (z (2 * i.val)) + pol (kicked (2 * i.val + 1) (s (2 * i.val + 1))) (z (2 * i.val + 1)) else 0
      refine sum_congr rfl fun i _ => ?_
      --> i : ZMod N;  x✝ : i ∈ univ
      --> ⊢ (if i.val < M then s (2 * i.val) else 0) • L.p i = if i.val < M then pol (kicked (2 * i.val) (s (2 * i.val))) (z (2 * i.val)) + pol (kicked (2 * i.val + 1) (s (2 * i.val + 1))) (z (2 * i.val + 1)) else 0
      split_ifs <;> simp [pol, kicked, z0]
  --> ⊢ ↑N * L.ω ((-1 / 2) • (z 2 * z 2) + pol w (z 3)) ≤ e
  · refine le_trans (le_of_eq ?_) L.energy
    --> ⊢ ↑N * L.ω ((-1 / 2) • (z 2 * z 2) + pol w (z 3)) = L.ω (ham w L.p L.r)
    rw [ham, map_sum, sum_eq_card_nsmul (b := L.ω ((-1 / 2 : ℝ) • (z 2 * z 2) + pol w (z 3)))]
    --> ⊢ ↑N * L.ω ((-1 / 2) • (z 2 * z 2) + pol w (z 3)) = #univ • L.ω ((-1 / 2) • (z 2 * z 2) + pol w (z 3))
    · simp [mul_add]
    --> ⊢ ∀ a ∈ univ, L.ω ((-1 / 2) • (L.p a * L.p a) + pol w (L.r a)) = L.ω ((-1 / 2) • (z 2 * z 2) + pol w (z 3))
    intro i _
    --> i : ZMod N;  a✝ : i ∈ univ
    --> ⊢ L.ω ((-1 / 2) • (L.p i * L.p i) + pol w (L.r i)) = L.ω ((-1 / 2) • (z 2 * z 2) + pol w (z 3))
    obtain ⟨τ, a, b, -⟩ := hL (i - 1) false
    --> τ : A →ₐ[ℝ] A;  a : ∀ (a : A), L.ω (τ a) = L.ω a
    --> b : ∀ (i_1 : ZMod N), τ (L.p i_1) = if false = true then -L.p (i - 1 - i_1) else L.p (i_1 + (i - 1))
    obtain ⟨ρ, c, -, d⟩ := hL (i - 1) false
    --> ρ : A →ₐ[ℝ] A;  c : ∀ (a : A), L.ω (ρ a) = L.ω a
    --> d : ∀ (i_1 : ZMod N), ρ (L.r i_1) = L.r (if false = true then i - 1 - i_1 - 1 else i_1 + (i - 1))
    rw [show z 2 = _ from z0 1, show z 3 = _ from z1 1, map_add, map_add]
    --> ⊢ L.ω ((-1 / 2) • (L.p i * L.p i)) + L.ω (pol w (L.r i)) = L.ω ((-1 / 2) • (L.p ↑1 * L.p ↑1)) + L.ω (pol w (L.r ↑1))
    conv_rhs => rw [← a, ← c (pol _ _)]
    --> ⊢ … = L.ω (τ ((-1 / 2) • (L.p ↑1 * L.p ↑1))) + L.ω (ρ (pol w (L.r ↑1)))
    simp [map_pol, b, d]

end FPUT
end

/-! # Weyl-ordered monomials, and the three kinds of positive moment matrices -/
noncomputable section
namespace FPUT
open Finset
set_option maxHeartbeats 1000000

section Forms
variable {M : Type} [AddCommGroup M] [Module ℝ M] (B : M →ₗ[ℝ] M →ₗ[ℝ] ℝ) (sB : ∀ u v, B u v = B v u) (pB : ∀ u, 0 ≤ B u u)
include sB pB

lemma gram_nonneg {ι : Type} (s : Finset ι) (v : ι → M) (x : ι → ℝ) : 0 ≤ ∑ i ∈ s, ∑ j ∈ s, x i * x j * B (v i) (v j) := by
  refine (pB (∑ i ∈ s, x i • v i)).trans_eq ?_
  --> ⊢ (B (∑ i ∈ s, x i • v i)) (∑ i ∈ s, x i • v i) = ∑ i ∈ s, ∑ j ∈ s, x i * x j * (B (v i)) (v j)
  rw [LinearMap.map_sum₂]
  --> ⊢ ∑ i ∈ s, (B (x i • v i)) (∑ i ∈ s, x i • v i) = ∑ i ∈ s, ∑ j ∈ s, x i * x j * (B (v i)) (v j)
  refine sum_congr rfl fun i _ => ?_
  --> i : ι;  x✝ : i ∈ s  ⊢ (B (x i • v i)) (∑ i ∈ s, x i • v i) = ∑ j ∈ s, x i * x j * (B (v i)) (v j)
  rw [map_sum]
  --> ⊢ ∑ x_1 ∈ s, (B (x i • v i)) (x x_1 • v x_1) = ∑ j ∈ s, x i * x j * (B (v i)) (v j)
  refine sum_congr rfl fun j _ => ?_
  --> j : ι;  x✝ : j ∈ s  ⊢ (B (x i • v i)) (x j • v j) = x i * x j * (B (v i)) (v j)
  simp; /-> ⊢ x j * (x i * (B (v i)) (v j)) = x i * x j * (B (v i)) (v j) -/ ring

open scoped MatrixOrder in
lemma schur {n : ℕ} {X : ℕ → ℕ → ℝ} (hX : ∀ x : ℕ → ℝ, 0 ≤ ∑ i ∈ range n, ∑ j ∈ range n, x i * X i j * x j) (v : ℕ → M) :
    0 ≤ ∑ i ∈ range n, ∑ j ∈ range n, X i j * B (v i) (v j) := by
  have : (Matrix.of fun i j : Fin n => B (v i) (v j)).PosSemidef :=
    .of_dotProduct_mulVec_nonneg (by ext i j; simp [sB (v i)]) fun x => (gram_nonneg B sB pB univ (fun i : Fin n => v i) x).trans_eq (by
      --> x : Fin n → ℝ
      --> ⊢ ∑ i, ∑ j, x i * x j * (B (v ↑i)) (v ↑j) = star x ⬝ᵥ (Matrix.of fun i j => (B (v ↑i)) (v ↑j)).mulVec x
      simp only [dotProduct, Matrix.mulVec, mul_sum, star_trivial, Matrix.of_apply]
      --> ⊢ ∑ i, ∑ j, x i * x j * (B (v ↑i)) (v ↑j) = ∑ i, ∑ i_1, x i * ((B (v ↑i)) (v ↑i_1) * x i_1)
      exact sum_congr rfl fun _ _ => sum_congr rfl fun _ _ => by ring)
  obtain ⟨R, hR⟩ := CStarAlgebra.nonneg_iff_eq_star_mul_self.1 this.nonneg
  --> R : Matrix (Fin n) (Fin n) ℝ;  hR : (Matrix.of fun i j => (B (v ↑i)) (v ↑j)) = star R * R
  have e : ∀ i j : Fin n, B (v i) (v j) = ∑ k, R k i * R k j := fun i j => by simpa [Matrix.mul_apply] using congrFun₂ hR i j
  refine (sum_nonneg (s := univ) fun k _ => hX fun i => if h : i < n then R k ⟨i, h⟩ else 0).trans_eq ?_
  --> ⊢ (∑ i, ∑ i_1 ∈ range n, ∑ j ∈ range n, (if h : i_1 < n then R i ⟨i_1, h⟩ else 0) * X i_1 j * if h : j < n then R i ⟨j, h⟩ else 0) = …
  simp only [sum_range, e, mul_sum, Fin.is_lt, dite_true]
  --> ⊢ ∑ x, ∑ x_1, ∑ x_2, R x ⟨↑x_1, ⋯⟩ * X ↑x_1 ↑x_2 * R x ⟨↑x_2, ⋯⟩ = ∑ x, ∑ x_1, ∑ i, X ↑x ↑x_1 * (R i x * R i x_1)
  rw [sum_comm]; refine sum_congr rfl fun i _ => ?_
  --> i : Fin n;  x✝ : i ∈ univ
  --> ⊢ ∑ x, ∑ x_1, R x ⟨↑i, ⋯⟩ * X ↑i ↑x_1 * R x ⟨↑x_1, ⋯⟩ = ∑ x, ∑ i_1, X ↑i ↑x * (R i_1 i * R i_1 x)
  rw [sum_comm]; /-> ⊢ ∑ y, ∑ x, R x ⟨↑i, ⋯⟩ * X ↑i ↑y * R x ⟨↑y, ⋯⟩ = ∑ x, ∑ i_1, X ↑i ↑x * (R i_1 i * R i_1 x) -/ exact sum_congr rfl fun _ _ => sum_congr rfl fun _ _ => by ring

open Real in
/-- Hilbert's inequality. -/
lemma hilbert (s t : Finset ℕ) (u v : ℕ → M) :
    0 ≤ π * (∑ i ∈ s, B (u i) (u i) + ∑ j ∈ t, B (v j) (v j)) + 4 * ∑ i ∈ s, ∑ j ∈ t, B (u i) (v j) / (2 * ((j : ℝ) - i) + 1) := by
  let φ : ℕ ⊕ ℕ → ℝ → ℝ := Sum.elim (fun i θ => i * θ) fun j θ => (j + 1 / 2) * θ - π / 2
  have c : ∀ a, Continuous (φ a) := by rintro (i | i) <;> simp only [φ, Sum.elim_inl, Sum.elim_inr] <;> fun_prop
  have h : 0 ≤ ∫ θ in (0 : ℝ)..2 * π, ∑ a ∈ s.disjSum t ×ˢ s.disjSum t, cos (φ a.1 θ - φ a.2 θ) * B (Sum.elim u v a.1) (Sum.elim u v a.2) := by
    refine intervalIntegral.integral_nonneg (by positivity) fun θ _ => ?_
    --> θ : ℝ;  x✝ : θ ∈ Set.Icc 0 (2 * π)
    --> ⊢ 0 ≤ ∑ a ∈ s.disjSum t ×ˢ s.disjSum t, cos (φ a.1 θ - φ a.2 θ) * (B (Sum.elim u v a.1)) (Sum.elim u v a.2)
    simp only [sum_product, cos_sub, add_mul, sum_add_distrib]
    --> ⊢ 0 ≤ ∑ x ∈ s.disjSum t, ∑ x_1 ∈ s.disjSum t, cos (φ x θ) * cos (φ x_1 θ) * (B (Sum.elim u v x)) (Sum.elim u v x_1) + ∑ x ∈ s.disjSum t, ∑ x_1 ∈ s.disjSum t, sin (φ x θ) * sin (φ x_1 θ) * (B (Sum.elim u v x)) (Sum.elim u v x_1)
    exact add_nonneg (gram_nonneg B sB pB _ _ _) (gram_nonneg B sB pB _ _ _)
  rw [intervalIntegral.integral_finsetSum fun a _ => Continuous.intervalIntegrable (by fun_prop) _ _] at h
  --> h : 0 ≤ ∑ i ∈ s.disjSum t ×ˢ s.disjSum t, ∫ (x : ℝ) in 0..2 * π, cos (φ i.1 x - φ i.2 x) * (B (Sum.elim u v i.1)) (Sum.elim u v i.2)
  have i0 : ∀ i j : ℕ, ∫ θ in (0 : ℝ)..2 * π, cos (φ (.inl i) θ - φ (.inl j) θ) = if i = j then 2 * π else 0 := fun i j => by
    --> i j : ℕ
    --> ⊢ ∫ (θ : ℝ) in 0..2 * π, cos (φ (Sum.inl i) θ - φ (Sum.inl j) θ) = if i = j then 2 * π else 0
    split_ifs with h
    --> h : i = j  ⊢ ∫ (θ : ℝ) in 0..2 * π, cos (φ (Sum.inl i) θ - φ (Sum.inl j) θ) = 2 * π
    · simp [h]
    --> h : ¬i = j  ⊢ ∫ (θ : ℝ) in 0..2 * π, cos (φ (Sum.inl i) θ - φ (Sum.inl j) θ) = 0
    simp only [φ, Sum.elim_inl, ← sub_mul]
    --> ⊢ ∫ (θ : ℝ) in 0..2 * π, cos ((↑i - ↑j) * θ) = 0
    rw [intervalIntegral.integral_comp_mul_left cos (sub_ne_zero.2 (mod_cast h)), integral_cos,
      show ((i : ℝ) - j) * (2 * π) = (2 * (i - j) : ℤ) * π by push_cast; ring, sin_int_mul_pi]; /-> ⊢ (↑i - ↑j)⁻¹ • (0 - sin ((↑i - ↑j) * 0)) = 0 -/ simp
  have i1 : ∀ i j θ, φ (.inr i) θ - φ (.inr j) θ = φ (.inl i) θ - φ (.inl j) θ := fun i j θ => by simp [φ]; /-> i j : ℕ;  θ : ℝ  ⊢ (↑i + 2⁻¹) * θ - (↑j + 2⁻¹) * θ = ↑i * θ - ↑j * θ -/ ring
  have i2 : ∀ i j θ, cos (φ (.inl i) θ - φ (.inr j) θ) = cos (φ (.inr j) θ - φ (.inl i) θ) := fun i j θ => by rw [← cos_neg, neg_sub]
  have i3 : ∀ i j : ℕ, ∫ θ in (0 : ℝ)..2 * π, cos (φ (.inr j) θ - φ (.inl i) θ) = 4 / (2 * ((j : ℝ) - i) + 1) := fun i j => by
    --> i j : ℕ  ⊢ ∫ (θ : ℝ) in 0..2 * π, cos (φ (Sum.inr j) θ - φ (Sum.inl i) θ) = 4 / (2 * (↑j - ↑i) + 1)
    have ne : (2 * ((j : ℝ) - i) + 1) ≠ 0 := by exact_mod_cast (by omega : 2 * ((j : ℤ) - i) + 1 ≠ 0)
    have : ∀ θ, cos (φ (.inr j) θ - φ (.inl i) θ) = sin ((2 * ((j : ℝ) - i) + 1) / 2 * θ) := fun θ => by
      --> θ : ℝ  ⊢ cos (φ (Sum.inr j) θ - φ (Sum.inl i) θ) = sin ((2 * (↑j - ↑i) + 1) / 2 * θ)
      rw [← cos_sub_pi_div_two]; congr 1; simp [φ]; /-> ⊢ (↑j + 2⁻¹) * θ - π / 2 - ↑i * θ = (2 * (↑j - ↑i) + 1) / 2 * θ - π / 2 -/ ring
    simp only [this]
    --> ⊢ ∫ (θ : ℝ) in 0..2 * π, sin ((2 * (↑j - ↑i) + 1) / 2 * θ) = 4 / (2 * (↑j - ↑i) + 1)
    rw [intervalIntegral.integral_comp_mul_left sin (by positivity), integral_sin,
      show (2 * ((j : ℝ) - i) + 1) / 2 * (2 * π) = (j - i : ℤ) * (2 * π) + π by push_cast; ring, cos_int_mul_two_pi_add_pi]
    --> ⊢ ((2 * (↑j - ↑i) + 1) / 2)⁻¹ • (cos ((2 * (↑j - ↑i) + 1) / 2 * 0) - -1) = 4 / (2 * (↑j - ↑i) + 1)
    simp; /-> ⊢ 2 / (2 * (↑j - ↑i) + 1) * (1 + 1) = 4 / (2 * (↑j - ↑i) + 1) -/ ring
  simp only [sum_product, intervalIntegral.integral_mul_const, sum_disjSum, Sum.elim_inl, Sum.elim_inr, i1, i2, i0, i3, ite_mul,
    zero_mul, sum_ite_eq, sum_add_distrib, sum_ite_mem, inter_self, div_mul_eq_mul_div, mul_div_assoc, ← mul_sum] at h
  --> h : 0 ≤ 2 * π * ∑ i ∈ s, (B (u i)) (u i) + 4 * ∑ i ∈ t, ∑ i_1 ∈ s, (B (v i)) (u i_1) / (2 * (↑i - ↑i_1) + 1) + (4 * ∑ i ∈ s, ∑ i_1 ∈ t, (B (u i)) (v i_1) / (2 * (↑i_1 - ↑i) + 1) + 2 * π * ∑ i ∈ t, (B (v i)) (v i))
  rw [sum_comm (s := t)] at h
  --> h : 0 ≤ 2 * π * ∑ i ∈ s, (B (u i)) (u i) + 4 * ∑ y ∈ s, ∑ x ∈ t, (B (v x)) (u y) / (2 * (↑x - ↑y) + 1) + …
  simp only [sB (v _) (u _)] at h
  --> h : 0 ≤ 2 * π * ∑ i ∈ s, (B (u i)) (u i) + 4 * ∑ x ∈ s, ∑ x_1 ∈ t, (B (u x)) (v x_1) / (2 * (↑x_1 - ↑x) + 1) + (4 * ∑ x ∈ s, ∑ x_1 ∈ t, (B (u x)) (v x_1) / (2 * (↑x_1 - ↑x) + 1) + 2 * π * ∑ i ∈ t, (B (v i)) (v i))
  linarith

open Real in
/-- Hilbert's inequality for stationary sequences whose cross terms have a finite range. -/
lemma hilbert_local (u v : ℕ → M) (J n : ℕ) (hu : ∀ i, B (u i) (u i) = B (u 0) (u 0)) (hv : ∀ i, B (v i) (v i) = B (v 0) (v 0))
    (huv : ∀ i j k, B (u (i + k)) (v (j + k)) = B (u i) (v j))
    (far : ∀ i < n + 2 * J, ∀ j < n + 2 * J, i + J < j ∨ j + J < i → B (u i) (v j) = 0) :
    0 ≤ π * (n + 2 * J) * (B (u J) (u J) + B (v J) (v J)) + 4 * n * ∑ c ∈ range (2 * J + 1), B (u J) (v c) / (2 * ((c : ℝ) - J) + 1) := by
  have h := hilbert B sB pB (Ico J (J + n)) (range (n + 2 * J)) u v
  --> h : 0 ≤ π * (∑ i ∈ Ico J (J + n), (B (u i)) (u i) + ∑ j ∈ range (n + 2 * J), (B (v j)) (v j)) + 4 * ∑ i ∈ Ico J (J + n), ∑ j ∈ range (n + 2 * J), (B (u i)) (v j) / (2 * (↑j - ↑i) + 1)
  rw [sum_eq_card_nsmul fun i _ => hu i, sum_eq_card_nsmul fun i _ => hv i,
    sum_eq_card_nsmul (b := ∑ c ∈ range (2 * J + 1), B (u J) (v c) / (2 * ((c : ℝ) - J) + 1))] at h
  --> h : 0 ≤ π * (#(Ico J (J + n)) • (B (u 0)) (u 0) + #(range (n + 2 * J)) • (B (v 0)) (v 0)) + 4 * #(Ico J (J + n)) • ∑ c ∈ range (2 * J + 1), (B (u J)) (v c) / (2 * (↑c - ↑J) + 1)
  · rw [hu, hv]; simp at h
    --> h : 0 ≤ π * (↑n * (B (u 0)) (u 0) + (↑n + 2 * ↑J) * (B (v 0)) (v 0)) + 4 * (↑n * …)
    --> ⊢ 0 ≤ π * (↑n + 2 * ↑J) * ((B (u 0)) (u 0) + (B (v 0)) (v 0)) + …
    nlinarith [show 0 ≤ π * J * B (u 0) (u 0) from mul_nonneg (by positivity) (pB _)]
  --> h : 0 ≤ π * (#(Ico J (J + n)) • (B (u 0)) (u 0) + #(range (n + 2 * J)) • (B (v 0)) (v 0)) + …
  --> ⊢ ∀ a ∈ Ico J (J + n), ∑ j ∈ range (n + 2 * J), (B (u a)) (v j) / (2 * (↑j - ↑a) + 1) = …
  intro i hi
  --> i : ℕ;  hi : i ∈ Ico J (J + n)  ⊢ ∑ j ∈ range (n + 2 * J), (B (u i)) (v j) / (2 * (↑j - ↑i) + 1) = …
  obtain ⟨k, rfl⟩ := Nat.exists_eq_add_of_le (mem_Ico.1 hi).1
  --> k : ℕ;  hi : J + k ∈ Ico J (J + n)
  --> ⊢ ∑ j ∈ range (n + 2 * J), (B (u (J + k))) (v j) / (2 * (↑j - ↑(J + k)) + 1) = …
  have hk := (mem_Ico.1 hi).2
  --> hk : J + k < J + n
  rw [← sum_subset (s₁ := Ico k (k + (2 * J + 1))) (fun j => by simp; omega) fun j h1 h2 => by
    --> j : ℕ;  h1 : j ∈ range (n + 2 * J);  h2 : j ∉ Ico k (k + (2 * J + 1))
    --> ⊢ (B (u (J + k))) (v j) / (2 * (↑j - ↑(J + k)) + 1) = 0
    rw [far _ (by omega) _ (mem_range.1 h1) (by simp at h2; omega), zero_div], sum_Ico_eq_sum_range, Nat.add_sub_cancel_left]
  --> ⊢ ∑ k_1 ∈ range (2 * J + 1), (B (u (J + k))) (v (k + k_1)) / (2 * (↑(k + k_1) - ↑(J + k)) + 1) = …
  refine sum_congr rfl fun c _ => ?_
  --> c : ℕ;  x✝ : c ∈ range (2 * J + 1)
  --> ⊢ (B (u (J + k))) (v (k + c)) / (2 * (↑(k + c) - ↑(J + k)) + 1) = (B (u J)) (v c) / (2 * (↑c - ↑J) + 1)
  rw [add_comm k, huv]; push_cast; /-> ⊢ (B (u J)) (v c) / (2 * (↑c + ↑k - (↑J + ↑k)) + 1) = (B (u J)) (v c) / (2 * (↑c - ↑J) + 1) -/ ring

end Forms

def moved (c : ℕ) (m : Multiset ℕ) : Multiset ℕ := m.map (· + 2 * c)

def parity (m : Multiset ℕ) : ℝ := (m.map sgn).prod

lemma parity_moved (k u) : parity (moved k u) = parity u := by
  rw [parity, parity, moved, Multiset.map_map]; congr 2; ext x; /-> x : ℕ  ⊢ (sgn ∘ fun x => x + 2 * k) x = sgn x -/ simp [sgn]

/-- The coefficient in `f(z) v - v g(z)` of `n` more letters `z`, and `k` and `l` derivatives in its two neighbours. -/
def moyal (f g : ℕ → ℝ) (n k l : ℕ) : ℝ :=
  if n + k + l < 5 then (f (n + k + l) * (-1) ^ l - g (n + k + l) * (-1) ^ k) / (n.factorial * k.factorial * l.factorial * 2 ^ (k + l)) else 0

namespace Chain
variable {A : Type} [Ring A] [Algebra ℝ A] [StarRing A] [StarModule ℝ A] {N : ℕ} {w : ℕ → ℝ} {δ e : ℝ} (C : Chain A N w δ e)

def S (j : ℕ) : A →ₗ[ℝ] A := (1 / 2 : ℝ) • (LinearMap.mulLeft ℝ (C.z j) + LinearMap.mulRight ℝ (C.z j))

lemma S_apply (j a) : C.S j a = (1 / 2 : ℝ) • (C.z j * a + a * C.z j) := rfl

instance : LeftCommutative fun (j : ℕ) (T : A →ₗ[ℝ] A) => C.S j ∘ₗ T := ⟨fun i j T => LinearMap.ext fun a => by
  --> ⊢ (C.S i ∘ₗ C.S j ∘ₗ T) a = (C.S j ∘ₗ C.S i ∘ₗ T) a
  obtain ⟨c, h⟩ := C.scal i j
  --> c : ℝ;  h : C.z i * C.z j = C.z j * C.z i + c • 1
  have k : ∀ a, C.z i * (C.z j * a) = C.z j * (C.z i * a) + c • a := fun a => by rw [← mul_assoc, h]; /-> ⊢ (C.z j * C.z i + c • 1) * a = C.z j * (C.z i * a) + c • a -/ simp [add_mul, mul_assoc]
  simp only [LinearMap.comp_apply, S_apply, mul_add, add_mul, smul_mul_assoc, mul_smul_comm, mul_assoc, h, k, mul_one]
  --> ⊢ (1 / 2) • ((1 / 2) • (C.z j * (C.z i * T a) + c • T a + C.z i * (T a * C.z j)) + (1 / 2) • (C.z j * (T a * C.z i) + T a * (C.z j * C.z i))) = (1 / 2) • ((1 / 2) • (C.z j * (C.z i * T a) + C.z j * (T a * C.z i)) + (1 / 2) • (C.z i * (T a * C.z j) + (T a * (C.z j * C.z i) + c • T a)))
  module⟩

def SS (m : Multiset ℕ) : A →ₗ[ℝ] A := m.foldr (fun j T => C.S j ∘ₗ T) LinearMap.id

@[simp] lemma SS_zero (a) : C.SS 0 a = a := rfl

lemma SS_cons (j m a) : C.SS (j ::ₘ m) a = C.S j (C.SS m a) := by simp [SS]

lemma SS_add (m n a) : C.SS (m + n) a = C.SS m (C.SS n a) := by
  induction m using Multiset.induction <;> simp [SS_cons, *]

/-- The Weyl-ordered product of the letters `m`. -/
def Q (m : Multiset ℕ) : A := C.SS m 1

@[simp] lemma Q_zero : C.Q 0 = 1 := rfl

lemma Q_cons (j m) : C.Q (j ::ₘ m) = C.S j (C.Q m) := C.SS_cons j m 1

attribute [irreducible] Q SS S

lemma SS_Q (m n) : C.SS m (C.Q n) = C.Q (m + n) := by simp only [Q, SS_add]

lemma star_Q (m) : star (C.Q m) = parity m • C.Q m := by
  induction m using Multiset.induction with
  --> ⊢ star (C.Q 0) = parity 0 • C.Q 0
  | empty => simp [parity]
  --> j : ℕ;  h : star (C.Q m) = parity m • C.Q m
  --> ⊢ star (C.Q (j ::ₘ m)) = parity (j ::ₘ m) • C.Q (j ::ₘ m)
  | cons j m h => simp [Q_cons, S_apply, h, C.sz, parity]; /-> ⊢ 2⁻¹ • sgn j • (Multiset.map sgn m).prod • (C.Q m * C.z j) + 2⁻¹ • (Multiset.map sgn m).prod • sgn j • (C.z j * C.Q m) = (sgn j * (Multiset.map sgn m).prod) • 2⁻¹ • (C.z j * C.Q m) + (sgn j * (Multiset.map sgn m).prod) • 2⁻¹ • (C.Q m * C.z j) -/ module

lemma commute_Q {a : A} {m : Multiset ℕ} (h : ∀ j ∈ m, Commute a (C.z j)) : Commute a (C.Q m) := by
  induction m using Multiset.induction with
  --> h : ∀ j ∈ 0, Commute a (C.z j)  ⊢ Commute a (C.Q 0)
  | empty => simp
  | cons j m ih =>
    --> j : ℕ;  ih : (∀ j ∈ m, Commute a (C.z j)) → Commute a (C.Q m)
    --> h : ∀ j_1 ∈ j ::ₘ m, Commute a (C.z j_1)  ⊢ Commute a (C.Q (j ::ₘ m))
    obtain ⟨h1, h2⟩ := Multiset.forall_mem_cons.1 h
    --> h1 : Commute a (C.z j);  h2 : ∀ x ∈ m, Commute a (C.z x)
    rw [Q_cons, S_apply]; /-> ⊢ Commute a ((1 / 2) • (C.z j * C.Q m + C.Q m * C.z j)) -/ exact ((h1.mul_right (ih h2)).add_right ((ih h2).mul_right h1)).smul_right _

lemma move_Q (n) : ∃ τ : A →ₐ[ℝ] A, (∀ a, C.ω (τ a) = C.ω a) ∧ ∀ m, τ (C.Q m) = C.Q (moved n m) := by
  obtain ⟨τ, a, b⟩ := C.move n
  --> τ : A →ₐ[ℝ] A;  a : ∀ (a : A), C.ω (τ a) = C.ω a;  b : ∀ (j : ℕ), τ (C.z j) = C.z (j + 2 * n)
  refine ⟨τ, a, fun m => ?_⟩
  --> m : Multiset ℕ
  induction m using Multiset.induction with
  --> ⊢ τ (C.Q 0) = C.Q (moved n 0)
  | empty => simp [moved]
  --> j : ℕ;  h : τ (C.Q m) = C.Q (moved n m)  ⊢ τ (C.Q (j ::ₘ m)) = C.Q (moved n (j ::ₘ m))
  | cons j m h => simp [Q_cons, S_apply, h, b, moved]

lemma ω_moved (n m) : C.ω (C.Q (moved n m)) = C.ω (C.Q m) := by
  obtain ⟨τ, a, b⟩ := C.move_Q n
  --> τ : A →ₐ[ℝ] A;  a : ∀ (a : A), C.ω (τ a) = C.ω a;  b : ∀ (m : Multiset ℕ), τ (C.Q m) = C.Q (moved n m)
  rw [← b, a]

lemma ω_parity (m) : parity m * C.ω (C.Q m) = C.ω (C.Q m) := by simpa [star_Q] using C.sym (C.Q m)

lemma ω_flipped (n) (m : Multiset ℕ) (h : ∀ j ∈ m, j ≤ 2 * n) : C.ω (C.Q (m.map (2 * n - ·))) = C.ω (C.Q m) := by
  obtain ⟨τ, a, b⟩ := C.flip n
  --> τ : A →ₐ[ℝ] A;  a : ∀ (a : A), C.ω (τ a) = C.ω a
  --> b : ∀ j ≤ 2 * n, τ (C.z j) = sgn j • C.z (2 * n - j)
  have : C.Q (m.map (2 * n - ·)) = parity m • τ (C.Q m) := by
    induction m using Multiset.induction with
    --> h : ∀ j ∈ 0, j ≤ 2 * n  ⊢ C.Q (Multiset.map (fun x => 2 * n - x) 0) = parity 0 • τ (C.Q 0)
    | empty => simp [parity]
    | cons j m ih =>
      --> j : ℕ;  ih : (∀ j ∈ m, j ≤ 2 * n) → C.Q (Multiset.map (fun x => 2 * n - x) m) = parity m • τ (C.Q m)
      --> h : ∀ j_1 ∈ j ::ₘ m, j_1 ≤ 2 * n
      --> ⊢ C.Q (Multiset.map (fun x => 2 * n - x) (j ::ₘ m)) = parity (j ::ₘ m) • τ (C.Q (j ::ₘ m))
      obtain ⟨h1, h2⟩ := Multiset.forall_mem_cons.1 h
      --> h1 : j ≤ 2 * n;  h2 : ∀ x ∈ m, x ≤ 2 * n
      have : parity (j ::ₘ m) = sgn j * parity m := by simp [parity]
      simp only [Multiset.map_cons, Q_cons, S_apply, ih h2, map_smul, map_add, map_mul, b j h1, this, smul_mul_assoc, mul_smul_comm, sgn]
      --> ⊢ parity m • (1 / 2) • (C.z (2 * n - j) * τ (C.Q m) + τ (C.Q m) * C.z (2 * n - j)) = ((if j % 2 = 1 then 1 else -1) * parity m) • (1 / 2) • ((if j % 2 = 1 then 1 else -1) • (C.z (2 * n - j) * τ (C.Q m)) + (if j % 2 = 1 then 1 else -1) • (τ (C.Q m) * C.z (2 * n - j)))
      split_ifs <;> module
  rw [this, map_smul, a, smul_eq_mul, ω_parity]

def dQ (k : ℕ) (m : Multiset ℕ) : A := (m.count k : ℝ) • C.Q (m.erase k)

lemma dQ_cons (k x m) : C.dQ k (x ::ₘ m) = C.S x (C.dQ k m) + (if x = k then 1 else 0 : ℝ) • C.Q m := by
  simp only [dQ, map_smul, ← Q_cons]
  --> ⊢ ↑(Multiset.count k (x ::ₘ m)) • C.Q ((x ::ₘ m).erase k) = ↑(Multiset.count k m) • C.Q (x ::ₘ m.erase k) + (if x = k then 1 else 0) • C.Q m
  by_cases h : x = k
  --> h : x = k
  · subst h
    --> ⊢ ↑(Multiset.count x (x ::ₘ m)) • C.Q ((x ::ₘ m).erase x) = ↑(Multiset.count x m) • C.Q (x ::ₘ m.erase x) + (if x = x then 1 else 0) • C.Q m
    by_cases h : x ∈ m <;> simp [h, add_smul]
  --> h : ¬x = k
  · simp [h, Multiset.count_cons_of_ne (Ne.symm h), Multiset.erase_cons_tail _ h]

def Inside (N : ℕ) (m : Multiset ℕ) : Prop := ∀ x ∈ m, 0 < x ∧ x + 1 < 2 * N

lemma z_Q {j} (hj : j < 2 * N) {m} (h : Inside N m) : C.z j * C.Q m = C.Q m * C.z j + (C.dQ (j - 1) m - C.dQ (j + 1) m) := by
  induction m using Multiset.induction with
  --> h : Inside N 0  ⊢ C.z j * C.Q 0 = C.Q 0 * C.z j + (C.dQ (j - 1) 0 - C.dQ (j + 1) 0)
  | empty => simp [dQ]
  | cons x m ih =>
    --> x : ℕ;  ih : Inside N m → C.z j * C.Q m = C.Q m * C.z j + (C.dQ (j - 1) m - C.dQ (j + 1) m)
    --> h : Inside N (x ::ₘ m)
    --> ⊢ C.z j * C.Q (x ::ₘ m) = C.Q (x ::ₘ m) * C.z j + (C.dQ (j - 1) (x ::ₘ m) - C.dQ (j + 1) (x ::ₘ m))
    obtain ⟨h1, h2⟩ := Multiset.forall_mem_cons.1 h
    --> h1 : 0 < x ∧ x + 1 < 2 * N;  h2 : ∀ x ∈ m, 0 < x ∧ x + 1 < 2 * N
    have c := C.comm j x hj h1.1 h1.2
    --> c : C.z j * C.z x = C.z x * C.z j + ((if x = j - 1 then 1 else 0) - if x = j + 1 then 1 else 0) • 1
    simp only [dQ_cons, Q_cons, S_apply, mul_add, mul_smul_comm, ← mul_assoc, c, ih h2]
    simp only [mul_add, add_mul, sub_mul, mul_sub, mul_smul_comm, smul_mul_assoc, mul_assoc, c, ih h2, one_mul, mul_one]
    module

/-- One step of the Moyal product. -/
lemma moyal_step {j} (hj : j < 2 * N) {v} (h : Inside N v) (s u) : C.SS s (C.Q (j ::ₘ u) * C.Q v) =
    C.SS (j ::ₘ s) (C.Q u * C.Q v) + (1 / 2 : ℝ) • (C.SS s (C.Q u * C.dQ (j - 1) v) - C.SS s (C.Q u * C.dQ (j + 1) v)) := by
  rw [show j ::ₘ s = s + j ::ₘ 0 by rw [Multiset.add_cons, add_zero], SS_add, SS_cons, SS_zero, ← map_sub, ← map_smul, ← map_add]
  --> ⊢ (C.SS s) (C.Q (j ::ₘ u) * C.Q v) = (C.SS s) ((C.S j) (C.Q u * C.Q v) + (1 / 2) • (C.Q u * C.dQ (j - 1) v - C.Q u * C.dQ (j + 1) v))
  congr 1
  --> ⊢ C.Q (j ::ₘ u) * C.Q v = (C.S j) (C.Q u * C.Q v) + (1 / 2) • (C.Q u * C.dQ (j - 1) v - C.Q u * C.dQ (j + 1) v)
  simp only [Q_cons, S_apply, mul_add, add_mul, mul_sub, smul_mul_assoc, mul_assoc, C.z_Q hj h]
  --> ⊢ (1 / 2) • (C.z j * (C.Q u * C.Q v) + (C.Q u * (C.Q v * C.z j) + …)) = (1 / 2) • (C.z j * (C.Q u * C.Q v) + C.Q u * (C.Q v * C.z j)) + (1 / 2) • (C.Q u * C.dQ (j - 1) v - C.Q u * C.dQ (j + 1) v)
  module

def edited (m : Multiset ℕ) (j n k l : ℕ) : Multiset ℕ :=
  Multiset.replicate n j + (m - Multiset.replicate k (j - 1) - Multiset.replicate l (j + 1))

lemma count_edited (m : Multiset ℕ) (j n k l x : ℕ) : (edited m j n k l).count x =
    (if j = x then n else 0) + (m.count x - (if j - 1 = x then k else 0) - (if j + 1 = x then l else 0)) := by
  simp [edited, Multiset.count_replicate]

lemma pol_Q {j} (hj : j < 2 * N) {m} (h : Inside N m) (f g) : pol f (C.z j) * C.Q m - C.Q m * pol g (C.z j) =
    ∑ n ∈ range 5, ∑ k ∈ range 5, ∑ l ∈ range 5,
      (moyal f g n k l * ((m.count (j - 1)).descFactorial k * (m.count (j + 1)).descFactorial l : ℕ)) • C.Q (edited m j n k l) := by
  obtain ⟨t, ht⟩ : ∃ t : ℕ → ℕ → ℕ → A, ∀ n k l,
    (((m.count (j - 1)).descFactorial k * (m.count (j + 1)).descFactorial l : ℕ) : ℝ) • C.Q (edited m j n k l) = t n k l := ⟨_, fun _ _ _ => rfl⟩
  have up : ∀ n k l, t (n + 1) k l = C.S j (t n k l) := fun n k l => by
    --> n k l : ℕ  ⊢ t (n + 1) k l = (C.S j) (t n k l)
    simp only [← ht, edited, Multiset.replicate_succ, Multiset.cons_add, Q_cons, map_smul]
  have ad : ∀ n k l, C.z j * t n k l - t n k l * C.z j = t n (k + 1) l - t n k (l + 1) := fun n k l => by
    --> n k l : ℕ  ⊢ C.z j * t n k l - t n k l * C.z j = t n (k + 1) l - t n k (l + 1)
    induction n with
    | zero =>
      --> ⊢ C.z j * t 0 k l - t 0 k l * C.z j = t 0 (k + 1) l - t 0 k (l + 1)
      have i : Inside N (edited m j 0 k l) := fun x hx => h x (by
        --> x : ℕ;  hx : x ∈ edited m j 0 k l  ⊢ x ∈ m
        rw [← Multiset.count_pos] at hx ⊢; rw [count_edited] at hx; /-> hx : 0 < (if j = x then 0 else 0) + ((Multiset.count x m - if j - 1 = x then k else 0) - if j + 1 = x then l else 0)  ⊢ 0 < Multiset.count x m -/ grind)
      have a : (edited m j 0 k l).erase (j - 1) = edited m j 0 (k + 1) l := by
        ext x; rw [← Multiset.sub_singleton, Multiset.count_sub, count_edited, count_edited, Multiset.count_singleton]; /-> x : ℕ  ⊢ ((if j = x then 0 else 0) + ((Multiset.count x m - if j - 1 = x then k else 0) - if j + 1 = x then l else 0) - if x = j - 1 then 1 else 0) = (if j = x then 0 else 0) + ((Multiset.count x m - if j - 1 = x then k + 1 else 0) - if j + 1 = x then l else 0) -/ grind
      have b : (edited m j 0 k l).erase (j + 1) = edited m j 0 k (l + 1) := by
        ext x; rw [← Multiset.sub_singleton, Multiset.count_sub, count_edited, count_edited, Multiset.count_singleton]; /-> x : ℕ  ⊢ ((if j = x then 0 else 0) + ((Multiset.count x m - if j - 1 = x then k else 0) - if j + 1 = x then l else 0) - if x = j + 1 then 1 else 0) = (if j = x then 0 else 0) + ((Multiset.count x m - if j - 1 = x then k else 0) - if j + 1 = x then l + 1 else 0) -/ grind
      have c : (edited m j 0 k l).count (j - 1) = m.count (j - 1) - k := by rw [count_edited]; /-> ⊢ (if j = j - 1 then 0 else 0) + ((Multiset.count (j - 1) m - if j - 1 = j - 1 then k else 0) - if j + 1 = j - 1 then l else 0) = Multiset.count (j - 1) m - k -/ grind
      have d : (edited m j 0 k l).count (j + 1) = m.count (j + 1) - l := by rw [count_edited]; /-> ⊢ (if j = j + 1 then 0 else 0) + ((Multiset.count (j + 1) m - if j - 1 = j + 1 then k else 0) - if j + 1 = j + 1 then l else 0) = Multiset.count (j + 1) m - l -/ grind
      simp only [← ht, mul_smul_comm, smul_mul_assoc, C.z_Q hj i, dQ, a, b, c, d, Nat.descFactorial_succ, Nat.cast_mul]
      module
    | succ n ih =>
      --> ih : C.z j * t n k l - t n k l * C.z j = t n (k + 1) l - t n k (l + 1)
      --> ⊢ C.z j * t (n + 1) k l - t (n + 1) k l * C.z j = t (n + 1) (k + 1) l - t (n + 1) k (l + 1)
      simp only [up, ← map_sub, ← ih]
      --> ⊢ C.z j * (C.S j) (t n k l) - (C.S j) (t n k l) * C.z j = (C.S j) (C.z j * t n k l - t n k l * C.z j)
      simp only [S_apply, mul_add, add_mul, sub_mul, mul_sub, mul_smul_comm, smul_mul_assoc, mul_assoc]
      --> ⊢ (1 / 2) • (C.z j * (C.z j * t n k l) + C.z j * (t n k l * C.z j)) - (1 / 2) • (C.z j * (t n k l * C.z j) + t n k l * (C.z j * C.z j)) = (1 / 2) • (C.z j * (C.z j * t n k l) - C.z j * (t n k l * C.z j) + (C.z j * (t n k l * C.z j) - t n k l * (C.z j * C.z j)))
      module
  have L : ∀ n k l, C.z j * t n k l = t (n + 1) k l + (1 / 2 : ℝ) • (t n (k + 1) l - t n k (l + 1)) := fun n k l => by
    --> n k l : ℕ  ⊢ C.z j * t n k l = t (n + 1) k l + (1 / 2) • (t n (k + 1) l - t n k (l + 1))
    rw [up, ← ad, S_apply]; /-> ⊢ C.z j * t n k l = (1 / 2) • (C.z j * t n k l + t n k l * C.z j) + (1 / 2) • (C.z j * t n k l - t n k l * C.z j) -/ module
  have R : ∀ n k l, t n k l * C.z j = t (n + 1) k l - (1 / 2 : ℝ) • (t n (k + 1) l - t n k (l + 1)) := fun n k l => by
    --> n k l : ℕ  ⊢ t n k l * C.z j = t (n + 1) k l - (1 / 2) • (t n (k + 1) l - t n k (l + 1))
    rw [up, ← ad, S_apply]; /-> ⊢ t n k l * C.z j = (1 / 2) • (C.z j * t n k l + t n k l * C.z j) - (1 / 2) • (C.z j * t n k l - t n k l * C.z j) -/ module
  have t0 : C.Q m = t 0 0 0 := by simp [← ht, edited]
  simp only [mul_smul, ht, t0]
  --> ⊢ pol f (C.z j) * t 0 0 0 - t 0 0 0 * pol g (C.z j) = ∑ x ∈ range 5, ∑ x_1 ∈ range 5, ∑ x_2 ∈ range 5, moyal f g x x_1 x_2 • t x x_1 x_2
  conv_lhs => arg 1; simp only [pol, add_mul, smul_mul_assoc, mul_assoc, one_mul, L, mul_add, mul_sub, mul_smul_comm]
  conv_lhs => arg 2; simp only [pol, add_mul, smul_mul_assoc, ← mul_assoc, mul_one, R, mul_add, sub_mul, mul_smul_comm]
  simp only [sum_range_succ, sum_range_zero, moyal, Nat.reduceAdd, Nat.reduceLT, if_true, if_false, zero_smul, add_zero, zero_add, Nat.factorial]
  module

def form : A →ₗ[ℝ] A →ₗ[ℝ] ℝ :=
  LinearMap.mk₂ ℝ (fun a b => C.ω (star a * b)) (by simp [add_mul]) (by simp) (by simp [mul_add]) (by simp)

lemma form_apply (a b) : C.form a b = C.ω (star a * b) := rfl

lemma form_comm (a b) : C.form a b = C.form b a := by simpa [form_apply] using C.sym (star b * a)

variable {n : ℕ} {X : ℕ → ℕ → ℝ} (hX : ∀ x : ℕ → ℝ, 0 ≤ ∑ i ∈ range n, ∑ j ∈ range n, x i * X i j * x j) 
  (sX : ∀ i < n, ∀ j < n, X i j = X j i)

include hX in
theorem plain_block (u : ℕ → A) : 0 ≤ ∑ a ∈ range n, ∑ b ∈ range n, X a b * C.form (u a) (u b) :=
  schur C.form C.form_comm C.pos hX u

include hX in
theorem ground_block {L : ℕ} (hL : L ≤ N) (u : ℕ → Multiset ℕ) (hu : ∀ a < n, Inside L (u a)) (cl : ℕ → ℕ) (hcl : ∀ a, cl a < 2)
    (s : ℕ → ℝ) {c : ℝ} (hc : δ + ∑ i ∈ range (2 * L), cost w i (s i) ≤ c) :
    0 ≤ ∑ a ∈ range n, ∑ b ∈ range n, X a b * C.form (C.Q (u a)) ((if cl a = cl b then c else 0) • C.Q (u b) +
      ∑ j ∈ range (2 * L), (pol (fun k => if cl a = cl b then pushed w j (s j) k else ((cl b : ℝ) - cl a) * kicked j (s j) k) (C.z j) * C.Q (u b)
        - C.Q (u b) * pol (fun k => if cl a = cl b then hm w j k else 0) (C.z j))) := by
  obtain ⟨K, hK⟩ : ∃ K, K = C.K + c • 1 + ∑ i ∈ range (2 * L), (pol (pushed w i (s i)) (C.z i) - pol (hm w i) (C.z i)) := ⟨_, rfl⟩
  obtain ⟨D, hD⟩ : ∃ D, D = ∑ i ∈ range (2 * L), pol (kicked i (s i)) (C.z i) := ⟨_, rfl⟩
  obtain ⟨B, hB⟩ : ∃ B : A × A →ₗ[ℝ] A × A →ₗ[ℝ] ℝ, ∀ x y, B x y = C.form x.1 (K * y.1 + D * y.2) + C.form x.2 (K * y.2 - D * y.1) :=
    ⟨LinearMap.mk₂ ℝ (fun x y => C.form x.1 (K * y.1 + D * y.2) + C.form x.2 (K * y.2 - D * y.1))
      (by intros; simp; ring) (by intros; simp; ring) (by intros; simp [mul_add]; ring) (by intros; simp; ring), fun _ _ => rfl⟩
  have pB : ∀ x, 0 ≤ B x x := fun x => by
    --> x : A × A  ⊢ 0 ≤ (B x) x
    have := C.ground L hL s x.1 x.2
    --> this : 0 ≤ C.ω (cform (C.K + (δ + ∑ i ∈ range (2 * L), cost w i (s i)) • 1 + ∑ i ∈ range (2 * L), (pol (pushed w i (s i)) (C.z i) - pol (hm w i) (C.z i))) (∑ i ∈ range (2 * L), pol (kicked i (s i)) (C.z i)) x.1 x.2)
    rw [← hD] at this
    --> this : 0 ≤ C.ω (cform … D x.1 x.2)
    simp only [hB, hK, form_apply, cform, mul_add, add_mul, mul_sub, mul_assoc, map_add, map_sub, smul_mul_assoc, mul_smul_comm,
      one_mul, mul_one, map_smul, smul_eq_mul] at this ⊢
    --> ⊢ 0 ≤ C.ω (star x.1 * (C.K * x.1)) + c * C.ω (star x.1 * x.1) + C.ω (star x.1 * ((∑ i ∈ range (2 * L), (pol (pushed w i (s i)) (C.z i) - pol (hm w i) (C.z i))) * x.1)) + C.ω (star x.1 * (D * x.2)) + (C.ω (star x.2 * (C.K * x.2)) + c * C.ω (star x.2 * x.2) + C.ω (star x.2 * ((∑ i ∈ range (2 * L), (pol (pushed w i (s i)) (C.z i) - pol (hm w i) (C.z i))) * x.2)) - C.ω (star x.2 * (D * x.1)))
    linarith [mul_le_mul_of_nonneg_right hc (add_nonneg (C.pos x.1) (C.pos x.2))]
  let v a : A × A := if cl a = 0 then (C.Q (u a), 0) else (0, C.Q (u a))
  have sK : star K = K := by
    rw [hK, star_add, star_add, C.sK, star_smul, star_one, star_sum]
    --> ⊢ C.K + star c • 1 + ∑ x ∈ range (2 * L), star (pol (pushed w x (s x)) (C.z x) - pol (hm w x) (C.z x)) = C.K + c • 1 + ∑ i ∈ range (2 * L), (pol (pushed w i (s i)) (C.z i) - pol (hm w i) (C.z i))
    refine congrArg _ (sum_congr rfl fun j _ => ?_)
    --> j : ℕ;  x✝ : j ∈ range (2 * L)
    --> ⊢ star (pol (pushed w j (s j)) (C.z j) - pol (hm w j) (C.z j)) = pol (pushed w j (s j)) (C.z j) - pol (hm w j) (C.z j)
    by_cases h : j % 2 = 1 <;> simp [pol, pushed, hm, C.sz, sgn, h, mul_assoc]
  have sD : star D = -D := by
    rw [hD, star_sum, ← sum_neg_distrib]
    --> ⊢ ∑ x ∈ range (2 * L), star (pol (kicked x (s x)) (C.z x)) = ∑ x ∈ range (2 * L), -pol (kicked x (s x)) (C.z x)
    refine sum_congr rfl fun j _ => ?_
    --> j : ℕ;  x✝ : j ∈ range (2 * L)  ⊢ star (pol (kicked j (s j)) (C.z j)) = -pol (kicked j (s j)) (C.z j)
    rcases j.mod_two_eq_zero_or_one with h | h <;> simp [pol, kicked, C.sz, sgn, h]
  have sB : ∀ x y, B x y = B y x := fun x y => by
    --> x y : A × A  ⊢ (B x) y = (B y) x
    have f : ∀ x M y, C.form x (M * y) = C.form y (star M * x) := fun x M y => by
      --> x M y : A  ⊢ (C.form x) (M * y) = (C.form y) (star M * x)
      rw [form_comm]; /-> ⊢ (C.form (M * y)) x = (C.form y) (star M * x) -/ simp only [form_apply, star_mul, mul_assoc]
    simp only [hB, map_add, map_sub, f x.1, f x.2, sK, sD, neg_mul, map_neg]; /-> ⊢ (C.form y.1) (K * x.1) + -(C.form y.2) (D * x.1) + ((C.form y.2) (K * x.2) - -(C.form y.1) (D * x.2)) = (C.form y.1) (K * x.1) + (C.form y.1) (D * x.2) + ((C.form y.2) (K * x.2) - (C.form y.2) (D * x.1)) -/ ring
  refine le_of_le_of_eq (schur B sB pB hX v) (sum_congr rfl fun a _ => sum_congr rfl fun b hb => ?_)
  --> a : ℕ;  x✝ : a ∈ range n;  b : ℕ;  hb : b ∈ range n  ⊢ X a b * (B (v a)) (v b) = …
  congr 1
  --> ⊢ (B (v a)) (v b) = …
  have hb := hu b (mem_range.1 hb)
  --> hb : Inside L (u b)
  have k : ∀ x, C.form x (K * C.Q (u b)) = C.form x (c • C.Q (u b) +
      ∑ j ∈ range (2 * L), (pol (pushed w j (s j)) (C.z j) * C.Q (u b) - C.Q (u b) * pol (hm w j) (C.z j))) := fun x => by
    --> x : A
    --> ⊢ (C.form x) (K * C.Q (u b)) = (C.form x) (c • C.Q (u b) + ∑ j ∈ range (2 * L), (pol (pushed w j (s j)) (C.z j) * C.Q (u b) - C.Q (u b) * pol (hm w j) (C.z j)))
    have h1 := congrArg (C.form x) (C.commute_Q fun j hj => C.loc L hL j (hb j hj).1 (hb j hj).2).eq
    --> h1 : (C.form x) ((C.K - ∑ i ∈ range (2 * L), pol (hm w i) (C.z i)) * C.Q (u b)) = (C.form x) (C.Q (u b) * (C.K - ∑ i ∈ range (2 * L), pol (hm w i) (C.z i)))
    have h2 : C.form x (C.Q (u b) * C.K) = 0 := by rw [form_apply, ← mul_assoc, C.eig]
    simp only [hK, sum_sub_distrib, ← sum_mul, ← mul_sum, add_mul, sub_mul, mul_sub, map_add, map_sub, smul_mul_assoc, one_mul] at h1 ⊢
    --> h1 : (C.form x) (C.K * C.Q (u b)) - (C.form x) ((∑ i ∈ range (2 * L), pol (hm w i) (C.z i)) * C.Q (u b)) = (C.form x) (C.Q (u b) * C.K) - (C.form x) (C.Q (u b) * …)
    --> ⊢ (C.form x) (C.K * C.Q (u b)) + (C.form x) (c • C.Q (u b)) + ((C.form x) ((∑ x ∈ range (2 * L), pol (pushed w x (s x)) (C.z x)) * C.Q (u b)) - (C.form x) ((∑ x ∈ range (2 * L), pol (hm w x) (C.z x)) * C.Q (u b))) = (C.form x) (c • C.Q (u b)) + ((C.form x) ((∑ x ∈ range (2 * L), pol (pushed w x (s x)) (C.z x)) * C.Q (u b)) - (C.form x) (C.Q (u b) * ∑ x ∈ range (2 * L), pol (hm w x) (C.z x)))
    linarith
  have p0 : ∀ a : A, pol (fun _ => 0) a = 0 := by simp [pol]
  --> p0 : ∀ (a : A), pol (fun x => 0) a = 0
  have p1 : ∀ (f : ℕ → ℝ) (a : A), pol (fun k => -f k) a = -pol f a := fun f a => by simp only [pol]; /-> x✝ : a✝ ∈ range n;  f : ℕ → ℝ;  a : A  ⊢ -f 0 • 1 + -f 1 • a + (-f 2 / 2) • (a * a) + (-f 3 / 6) • (a * a * a) + (-f 4 / 24) • (a * a * a * a) = -(f 0 • 1 + f 1 • a + (f 2 / 2) • (a * a) + (f 3 / 6) • (a * a * a) + (f 4 / 24) • (a * a * a * a)) -/ module
  obtain ha | ha : cl a = 0 ∨ cl a = 1 := by have := hcl a; /-> this : cl a < 2 -/ omega
  all_goals obtain hb | hb : cl b = 0 ∨ cl b = 1 := by have := hcl b; omega
  --> hb : cl b = 0
  all_goals simp [hB, v, ha, hb, k, p0, p1, hD, sum_mul]

lemma form_moved (u v : Multiset ℕ) (i j k) :
    C.form (C.Q (moved (i + k) u)) (C.Q (moved (j + k) v)) = C.form (C.Q (moved i u)) (C.Q (moved j v)) := by
  obtain ⟨τ, a, b⟩ := C.move_Q k
  --> τ : A →ₐ[ℝ] A;  a : ∀ (a : A), C.ω (τ a) = C.ω a;  b : ∀ (m : Multiset ℕ), τ (C.Q m) = C.Q (moved k m)
  have e : ∀ i u, moved (i + k) u = moved k (moved i u) := fun i u => by simp [moved, mul_add, add_assoc]
  have p : ∀ u, parity (moved k u) = parity u := parity_moved k
  simp only [form_apply, star_Q, e, p, smul_mul_assoc, map_smul]
  --> ⊢ parity (moved i u) • C.ω (C.Q (moved k (moved i u)) * C.Q (moved k (moved j v))) = parity (moved i u) • C.ω (C.Q (moved i u) * C.Q (moved j v))
  rw [← b, ← b, ← map_mul, a]

include hX sX in
theorem hilbert_block {J M : ℕ} (hN : M + 3 * J + 2 ≤ N) (u : ℕ → Multiset ℕ) (hu : ∀ a < n, ∀ x ∈ u a, 0 < x ∧ x ≤ 2 * J + 1)
    (cl : ℕ → ℕ) (hcl : ∀ a, cl a < 2) (hp : ∀ a < n, parity (u a) = (-1) ^ cl a) {γ l : ℝ} (hl : 0 ≤ l) (hM : 0 < M)
    (hγ : Real.pi * (M + 2 * J) * l ≤ 4 * M * γ) :
    0 ≤ ∑ a ∈ range n, ∑ b ∈ range n, X a b * C.form (C.Q (moved J (u a))) (∑ c ∈ range (2 * J + 1),
      (if cl a = cl b then (if c = J then γ else 0) else if cl a = 0 then l / (2 * ((c : ℝ) - J) + 1) else 0) • C.Q (moved c (u b))) := by
  obtain ⟨B, hB⟩ : ∃ B : (ℕ → A) →ₗ[ℝ] (ℕ → A) →ₗ[ℝ] ℝ, ∀ x y, B x y = ∑ a ∈ range n, ∑ b ∈ range n, X a b * C.form (x a) (y b) :=
    ⟨∑ a ∈ range n, ∑ b ∈ range n, X a b • C.form.compl₁₂ (LinearMap.proj a) (LinearMap.proj b), by simp⟩
  let v (k i a : ℕ) : A := (if cl a = k then 1 else 0 : ℝ) • C.Q (moved i (u a))
  have inv : ∀ p q i j k, B (v p (i + k)) (v q (j + k)) = B (v p i) (v q j) := fun p q i j k => by
    --> p q i j k : ℕ  ⊢ (B (v p (i + k))) (v q (j + k)) = (B (v p i)) (v q j)
    simp only [hB, v, map_smul, LinearMap.smul_apply, form_moved]
  have pB : ∀ x, 0 ≤ B x x := fun x => hB x x ▸ C.plain_block hX x
  have h := hilbert_local B (fun x y => by
      --> x y : ℕ → A  ⊢ (B x) y = (B y) x
      rw [hB, hB, sum_comm]; exact sum_congr rfl fun a ha => sum_congr rfl fun b hb => by
        --> a : ℕ;  ha : a ∈ range n;  b : ℕ;  hb : b ∈ range n
        --> ⊢ X b a * (C.form (x b)) (y a) = X a b * (C.form (y a)) (x b)
        rw [sX a (mem_range.1 ha) b (mem_range.1 hb), form_comm]) pB (v 0) (v 1) J M
    (fun i => by simpa using inv 0 0 0 0 i) (fun i => by simpa using inv 1 1 0 0 i) (inv 0 1) fun i hi j hj far => by
      --> i : ℕ;  hi : i < M + 2 * J;  j : ℕ;  hj : j < M + 2 * J;  far : i + J < j ∨ j + J < i
      --> ⊢ (B (v 0 i)) (v 1 j) = 0
      rw [hB]
      --> ⊢ ∑ a ∈ range n, ∑ b ∈ range n, X a b * (C.form (v 0 i a)) (v 1 j b) = 0
      refine sum_eq_zero fun a ha => sum_eq_zero fun b hb => ?_
      --> a : ℕ;  ha : a ∈ range n;  b : ℕ;  hb : b ∈ range n
      rw [mem_range] at ha hb
      --> ha : a < n;  hb : b < n
      by_cases ca : cl a = 0 <;> by_cases cb : cl b = 1 <;> simp [v, ca, cb]
      --> ca : cl a = 0;  cb : cl b = 1  ⊢ X a b = 0 ∨ (C.form (C.Q (moved i (u a)))) (C.Q (moved j (u b))) = 0
      right
      --> ⊢ (C.form (C.Q (moved i (u a)))) (C.Q (moved j (u b))) = 0
      have c : Commute (C.Q (moved i (u a))) (C.Q (moved j (u b))) := C.commute_Q fun y hy => (C.commute_Q fun x hx => by
        --> y : ℕ;  hy : y ∈ moved j (u b);  x : ℕ;  hx : x ∈ moved i (u a)  ⊢ Commute (C.z y) (C.z x)
        obtain ⟨x, hx', rfl⟩ := Multiset.mem_map.1 hx
        --> hx' : x ∈ u a;  hx : x + 2 * i ∈ moved i (u a)  ⊢ Commute (C.z y) (C.z (x + 2 * i))
        obtain ⟨y, hy', rfl⟩ := Multiset.mem_map.1 hy
        --> hy' : y ∈ u b;  hy : y + 2 * j ∈ moved j (u b)  ⊢ Commute (C.z (y + 2 * j)) (C.z (x + 2 * i))
        have := hu a ha x hx'
        --> this : 0 < x ∧ x ≤ 2 * J + 1
        have := hu b hb y hy'
        --> this : 0 < y ∧ y ≤ 2 * J + 1
        show _ = _
        --> ⊢ C.z (y + 2 * j) * C.z (x + 2 * i) = C.z (x + 2 * i) * C.z (y + 2 * j)
        rw [C.comm _ _ (by omega) (by omega) (by omega), if_neg (by omega), if_neg (by omega)]; simp).symm
      have p : ∀ k u, parity (moved k u) = parity u := parity_moved
      have s := C.form_comm (C.Q (moved i (u a))) (C.Q (moved j (u b)))
      --> s : (C.form (C.Q (moved i (u a)))) (C.Q (moved j (u b))) = (C.form (C.Q (moved j (u b)))) (C.Q (moved i (u a)))
      simp [form_apply, star_Q, p, hp a ha, hp b hb, ca, cb, c.eq] at s ⊢
      --> s : C.ω (C.Q (moved j (u b)) * C.Q (moved i (u a))) = -C.ω (C.Q (moved j (u b)) * C.Q (moved i (u a)))
      --> ⊢ C.ω (C.Q (moved j (u b)) * C.Q (moved i (u a))) = 0
      linarith
  --> h : 0 ≤ Real.pi * (↑M + 2 * ↑J) * ((B (v 0 J)) (v 0 J) + (B (v 1 J)) (v 1 J)) + 4 * ↑M * ∑ c ∈ range (2 * J + 1), (B (v 0 J)) (v 1 c) / (2 * (↑c - ↑J) + 1)
  have : 0 ≤ γ * (B (v 0 J) (v 0 J) + B (v 1 J) (v 1 J)) + l * ∑ c ∈ range (2 * J + 1), B (v 0 J) (v 1 c) / (2 * ((c : ℝ) - J) + 1) := by
    refine nonneg_of_mul_nonneg_right (a := (4 * M : ℝ)) ?_ (by positivity)
    --> ⊢ 0 ≤ 4 * ↑M * (… + …)
    linarith [mul_nonneg hl h, mul_le_mul_of_nonneg_right hγ (add_nonneg (pB (v 0 J)) (pB (v 1 J)))]
  refine this.trans_eq ?_
  --> ⊢ γ * ((B (v 0 J)) (v 0 J) + (B (v 1 J)) (v 1 J)) + l * ∑ c ∈ range (2 * J + 1), (B (v 0 J)) (v 1 c) / (2 * (↑c - ↑J) + 1) = …
  rw [show ∑ c ∈ range (2 * J + 1), B (v 0 J) (v 1 c) / (2 * ((c : ℝ) - J) + 1) =
    B (v 0 J) (∑ c ∈ range (2 * J + 1), (2 * ((c : ℝ) - J) + 1)⁻¹ • v 1 c) by simp [div_eq_inv_mul]]
  --> ⊢ … + l * (B (v 0 J)) (∑ c ∈ range (2 * J + 1), (2 * (↑c - ↑J) + 1)⁻¹ • v 1 c) = …
  simp only [hB, mul_sum, ← sum_add_distrib]
  --> ⊢ ∑ x ∈ range n, ∑ x_1 ∈ range n, (γ * (X x x_1 * (C.form (v 0 J x)) (v 0 J x_1) + X x x_1 * (C.form (v 1 J x)) (v 1 J x_1)) + l * (X x x_1 * (C.form (v 0 J x)) (… x_1))) = …
  refine sum_congr rfl fun a _ => sum_congr rfl fun b _ => ?_
  --> a : ℕ;  x✝¹ : a ∈ range n;  b : ℕ;  x✝ : b ∈ range n
  --> ⊢ γ * (X a b * (C.form (v 0 J a)) (v 0 J b) + X a b * (C.form (v 1 J a)) (v 1 J b)) + l * (X a b * (C.form (v 0 J a)) (… b)) = …
  obtain ha | ha : cl a = 0 ∨ cl a = 1 := by have := hcl a; omega
  all_goals obtain hb | hb : cl b = 0 ∨ cl b = 1 := by have := hcl b; omega
  --> hb : cl b = 0
  all_goals simp [v, ha, hb, show J ≤ 2 * J by omega, div_eq_mul_inv, mul_assoc, ← mul_sum, mul_left_comm (X a b)]

end Chain
end FPUT
end

/-! # The certificate -/
noncomputable section
namespace FPUT
open Finset Numerics MeasureTheory
open scoped RealInnerProductSpace
set_option maxHeartbeats 1000000

/-- `x` is the combination of the `y i` with coefficients `G i`, which vanish outside `mem`. -/
def Rep (n : ℕ) (y : ℕ → ℝ) (mem : ℕ → Prop) (x : ℝ) (G : ℕ → ℝ) : Prop := x = ∑ i ∈ range n, G i * y i ∧ ∀ i, ¬mem i → G i = 0

section Rep
variable {n : ℕ} {y : ℕ → ℝ} {mem : ℕ → Prop}

lemma Rep.zero : Rep n y mem 0 fun _ => 0 := by simp [Rep]

lemma Rep.add {a b G H} (h : Rep n y mem a G) (k : Rep n y mem b H) : Rep n y mem (a + b) fun i => G i + H i :=
  ⟨by simp only [add_mul, sum_add_distrib, ← h.1, ← k.1], fun i hi => by simp [h.2 i hi, k.2 i hi]⟩

lemma Rep.smul {a G} (c : ℝ) (h : c ≠ 0 → Rep n y mem a G) : Rep n y mem (c * a) fun i => c * G i := by
  by_cases h0 : c = 0
  --> h0 : c = 0
  · simp [Rep, h0]
  --> h0 : ¬c = 0
  exact ⟨by simp only [mul_assoc, ← mul_sum, ← (h h0).1], fun i hi => by simp [(h h0).2 i hi]⟩

lemma Rep.atom {j a} (h : j < n) (k : mem j) (e : a = y j) : Rep n y mem a fun i => if j = i then 1 else 0 :=
  ⟨by simp [h, e], fun i hi => if_neg fun (e : j = i) => hi (e ▸ k)⟩

lemma Rep.sum {m} {a : ℕ → ℝ} {G : ℕ → ℕ → ℝ} (h : ∀ j < m, Rep n y mem (a j) (G j)) :
    Rep n y mem (∑ j ∈ range m, a j) fun i => ∑ j ∈ range m, G j i := by
  induction m with
  --> h : ∀ j < 0, Rep n y mem (a j) (G j)
  --> ⊢ Rep n y mem (∑ j ∈ range 0, a j) fun i => ∑ j ∈ range 0, G j i
  | zero => exact .zero
  --> ih : (∀ j < m, Rep n y mem (a j) (G j)) → Rep n y mem (∑ j ∈ range m, a j) fun i => ∑ j ∈ range m, G j i
  --> h : ∀ j < m + 1, Rep n y mem (a j) (G j)
  --> ⊢ Rep n y mem (∑ j ∈ range (m + 1), a j) fun i => ∑ j ∈ range (m + 1), G j i
  | succ m ih => simpa only [sum_range_succ] using (ih fun j _ => h j (by omega)).add (h m (by omega))

lemma Rep.loose {a G} (h : Rep n y mem a G) : Rep n y (fun _ => True) a G := ⟨h.1, by simp⟩

lemma Rep.cast {a b G H} (h : Rep n y mem a G) (e : b = a) (k : ∀ i, H i = G i) : Rep n y mem b H := by rwa [e, funext k]

end Rep

lemma sum_listed {P n : ℕ} {L : ℕ → ℕ} (h : ∀ s < n, L s < P ∧ (s = 0 ∨ L (s - 1) < L s)) {f : ℕ → ℝ}
    (hf : ∀ p < P, (¬∃ s < n, L s = p) → f p = 0) : ∑ s ∈ range n, f (L s) = ∑ p ∈ range P, f p := by
  have mono : ∀ t < n, ∀ s < t, L s < L t := fun t => by
    --> t : ℕ  ⊢ t < n → ∀ s < t, L s < L t
    induction t with
    --> ⊢ 0 < n → ∀ s < 0, L s < L 0
    | zero => simp
    | succ t ih =>
      --> ih : t < n → ∀ s < t, L s < L t  ⊢ t + 1 < n → ∀ s < t + 1, L s < L (t + 1)
      intro ht s hs
      --> ht : t + 1 < n;  s : ℕ;  hs : s < t + 1
      have : L t < L (t + 1) := by simpa using (h _ ht).2
      rcases (Nat.le_of_lt_succ hs).eq_or_lt with rfl | hs
      --> ih : s < n → ∀ s_1 < s, L s_1 < L s;  ht : s + 1 < n;  hs : s < s + 1;  this : L s < L (s + 1)
      --> ⊢ L s < L (s + 1)
      exacts [this, (ih (by omega) s hs).trans this]
  refine sum_of_injOn L (fun s hs t ht e => ?_) (fun s hs => by simpa using (h s (by simpa using hs)).1)
    (fun p hp k => hf p (mem_range.1 hp) (by simpa using k)) fun _ _ => rfl
  --> s : ℕ;  hs : s ∈ ↑(range n);  t : ℕ;  ht : t ∈ ↑(range n);  e : L s = L t  ⊢ s = t
  have := mono s (by simpa using hs) t
  --> this : t < s → L t < L s
  have := mono t (by simpa using ht) s
  --> this : s < t → L s < L t
  omega

lemma sum_pairs (m n : ℕ) (f : ℕ → ℕ → ℝ) : ∑ a ∈ range m, ∑ b ∈ range n, f a b = ∑ p ∈ range (m * n), f (p / n) (p % n) := by
  simp only [sum_range]
  rw [← Fintype.sum_prod_type', ← finProdFinEquiv.symm.sum_comp]; rfl

def start (a n : ℕ) : Multiset ℕ := (Multiset.range n).map (letter a)

def word (a : ℕ) : Multiset ℕ := start a (degree a)

lemma start_succ (a n) : start a (n + 1) = letter a n ::ₘ start a n := by simp [start]

lemma count_word (a j) : (word a).count j = power a j := by
  rw [word, power]
  --> ⊢ Multiset.count j (start a (degree a)) = ∑ n ∈ range (degree a), if letter a n = j then 1 else 0
  induction degree a with
  --> ⊢ Multiset.count j (start a 0) = ∑ n ∈ range 0, if letter a n = j then 1 else 0
  | zero => rfl
  --> n : ℕ;  h : Multiset.count j (start a n) = ∑ n ∈ range n, if letter a n = j then 1 else 0
  --> ⊢ Multiset.count j (start a (n + 1)) = ∑ n ∈ range (n + 1), if letter a n = j then 1 else 0
  | succ n h => rw [start_succ, sum_range_succ, Multiset.count_cons, h]; /-> ⊢ ((∑ n ∈ range n, if letter a n = j then 1 else 0) + if j = letter a n then 1 else 0) = (∑ x ∈ range n, if letter a x = j then 1 else 0) + if letter a n = j then 1 else 0 -/ simp only [eq_comm]

lemma mem_word {a x} : x ∈ word a ↔ ∃ n < degree a, letter a n = x := by simp [word, start]

lemma card_word (a) : (word a).card = degree a := by simp [word, start]

lemma parity_word (a) : parity (word a) = (-1) ^ momenta a := by
  rw [momenta, ← prod_pow_eq_pow_sum, parity, word, start, Multiset.map_map]
  --> ⊢ (Multiset.map (sgn ∘ letter a) (Multiset.range (degree a))).prod = ∏ i ∈ range (degree a), (-1) ^ if letter a i % 2 = 1 then 0 else 1
  exact prod_congr (s₁ := range _) rfl fun n _ => by simp only [Function.comp, sgn]; /-> n : ℕ;  x✝ : n ∈ range (degree a)  ⊢ (if letter a n % 2 = 1 then 1 else -1) = (-1) ^ if letter a n % 2 = 1 then 0 else 1 -/ split_ifs <;> simp

lemma inside_word (h : 2 ≤ sites) {N} (hN : sites ≤ N) (a) : Chain.Inside N (word a) := fun x hx => by
  --> ⊢ 0 < x ∧ x + 1 < 2 * N
  obtain ⟨n, -, rfl⟩ := mem_word.1 hx
  --> n : ℕ;  hx : letter a n ∈ word a  ⊢ 0 < letter a n ∧ letter a n + 1 < 2 * N
  rw [letter]; /-> ⊢ 0 < max 1 (min (spelling a n) (2 * sites - 2)) ∧ max 1 (min (spelling a n) (2 * sites - 2)) + 1 < 2 * N -/ omega

lemma of_misfit {i c flip s v} (h : misfit i c flip s v = 0) :
    (∀ x ∈ word i, flip = 0 ∨ x ≤ 2 * c) ∧ (word i).map (fun x => if flip = 0 then x + 2 * c else 2 * c - x) = word s + word v := by
  rw [misfit] at h
  --> h : (if degree i = degree s + degree v then ∑ n ∈ range (degree i), if (flip = 0 ∨ letter i n ≤ 2 * c) ∧ power i (letter i n) ≤ power s (if flip = 0 then letter i n + 2 * c else 2 * c - letter i n) + power v (if flip = 0 then letter i n + 2 * c else 2 * c - letter i n) then 0 else 1 else 1) = 0
  by_cases d : degree i = degree s + degree v
  swap; /-> d : ¬degree i = degree s + degree v -/ · rw [if_neg d] at h; /-> h : 1 = 0 -/ omega
  --> d : degree i = degree s + degree v
  rw [if_pos d, sum_eq_zero_iff] at h
  --> h : ∀ i_1 ∈ range (degree i), (if (flip = 0 ∨ letter i i_1 ≤ 2 * c) ∧ power i (letter i i_1) ≤ power s (if flip = 0 then letter i i_1 + 2 * c else 2 * c - letter i i_1) + power v (if flip = 0 then letter i i_1 + 2 * c else 2 * c - letter i i_1) then 0 else 1) = 0
  simp only [ite_eq_left_iff, one_ne_zero, imp_false, not_not, mem_range] at h
  --> h : ∀ i_1 < degree i, …
  have a : ∀ x ∈ word i, flip = 0 ∨ x ≤ 2 * c := fun x hx => by obtain ⟨n, hn, rfl⟩ := mem_word.1 hx; /-> n : ℕ;  hn : n < degree i;  hx : letter i n ∈ word i  ⊢ flip = 0 ∨ letter i n ≤ 2 * c -/ exact (h n hn).1
  refine ⟨a, Multiset.eq_of_le_of_card_le (Multiset.le_iff_count.2 fun y => ?_) (by simp [card_word, d])⟩
  --> y : ℕ  ⊢ Multiset.count y (Multiset.map … (word i)) ≤ Multiset.count y (word s + word v)
  by_cases hy : y ∈ (word i).map fun x => if flip = 0 then x + 2 * c else 2 * c - x
  swap; /-> hy : y ∉ Multiset.map (fun x => if flip = 0 then x + 2 * c else 2 * c - x) (word i) -/ · rw [Multiset.count_eq_zero.2 hy]; /-> ⊢ 0 ≤ Multiset.count y (word s + word v) -/ omega
  --> hy : y ∈ Multiset.map (fun x => if flip = 0 then x + 2 * c else 2 * c - x) (word i)
  obtain ⟨x, hx, rfl⟩ := Multiset.mem_map.1 hy
  --> x : ℕ;  hx : x ∈ word i;  hy : (if flip = 0 then x + 2 * c else 2 * c - x) ∈ …
  --> ⊢ Multiset.count (if flip = 0 then x + 2 * c else 2 * c - x) … ≤ Multiset.count (if flip = 0 then x + 2 * c else 2 * c - x) (word s + word v)
  rw [Multiset.count_map_eq_count (fun x => if flip = 0 then x + 2 * c else 2 * c - x) _
    (fun x hx y hy e => by have := a x hx; have := a y hy; grind) x hx]
  --> ⊢ Multiset.count x (word i) ≤ Multiset.count (if flip = 0 then x + 2 * c else 2 * c - x) (word s + word v)
  obtain ⟨n, hn, rfl⟩ := mem_word.1 hx
  --> n : ℕ;  hn : n < degree i;  hx : letter i n ∈ word i
  --> hy : (if flip = 0 then letter i n + 2 * c else 2 * c - letter i n) ∈ …
  --> ⊢ Multiset.count (letter i n) (word i) ≤ Multiset.count (if flip = 0 then letter i n + 2 * c else 2 * c - letter i n) (word s + word v)
  simpa only [Multiset.count_add, count_word] using (h n hn).2

lemma of_unlike (h2 : 2 ≤ sites) {t v j n k l} (hj : j < 2 * sites) (h : unlike t v j n k l = 0) :
    t < rights ∧ word t = Chain.edited (word v) j n k l := by
  rw [unlike] at h
  --> h : (if t < rights then ∑ x ∈ range (2 * sites), if power t x = (if j = x then n else 0) + ((power v x - if j - 1 = x then k else 0) - if j + 1 = x then l else 0) then 0 else 1 else 1) = 0
  by_cases d : t < rights
  swap; /-> d : ¬t < rights -/ · rw [if_neg d] at h; omega
  --> d : t < rights
  rw [if_pos d, sum_eq_zero_iff] at h
  --> h : ∀ i ∈ range (2 * sites), (if power t i = (if j = i then n else 0) + ((power v i - if j - 1 = i then k else 0) - if j + 1 = i then l else 0) then 0 else 1) = 0
  simp only [ite_eq_left_iff, one_ne_zero, imp_false, not_not, mem_range, ← count_word] at h
  --> h : ∀ i < 2 * sites, Multiset.count i (word t) = (if j = i then n else 0) + ((Multiset.count i (word v) - if j - 1 = i then k else 0) - if j + 1 = i then l else 0)
  refine ⟨d, Multiset.ext' fun x => ?_⟩
  --> x : ℕ  ⊢ Multiset.count x (word t) = Multiset.count x (Chain.edited (word v) j n k l)
  rw [Chain.count_edited]
  --> ⊢ Multiset.count x (word t) = (if j = x then n else 0) + ((Multiset.count x (word v) - if j - 1 = x then k else 0) - if j + 1 = x then l else 0)
  by_cases hx : x < 2 * sites
  --> hx : x < 2 * sites
  · exact h x hx
  --> hx : ¬x < 2 * sites
  have : ∀ a, (word a).count x = 0 := fun a => Multiset.count_eq_zero.2 fun h => by have := inside_word h2 le_rfl a x h; /-> a : ℕ;  h : x ∈ word a;  this : 0 < x ∧ x + 1 < 2 * sites  ⊢ False -/ omega
  simp [this]; /-> ⊢ j = x → 0 = n -/ omega

def Drops : Prop := ∀ v < rights, ∀ j < 2 * sites, power v j = 0 ∨ unlike (drop v j) v (j + 1) 0 1 0 = 0

lemma of_drop (h2 : 2 ≤ sites) (h : Drops) {v j} (hv : v < rights) (hj : j ∈ word v) : drop v j < rights ∧ word (drop v j) = (word v).erase j := by
  have i := inside_word h2 le_rfl v j hj
  --> i : 0 < j ∧ j + 1 < 2 * sites
  simpa [Chain.edited] using of_unlike h2 i.2 ((h v hv j (by omega)).resolve_left (by simpa [← count_word] using hj))

section Sums
variable {A : Type} [Ring A] [Algebra ℝ A] [StarRing A] [StarModule ℝ A] {N : ℕ} {δ e : ℝ} (C : Chain A N w δ e)

def moment (i : ℕ) : ℝ := C.ω (C.Q (word (rights + i)))

def Listed (p i : ℕ) : Prop := ∃ s < list_count i, listed i s = p

lemma leaf {u s v p} (h : missed 0 u s v p = 0) :
    Rep moments (moment C) (Listed p) (C.ω (C.Q (word s + word v))) fun i => if product s v = i ∧ i < moments then 1 else 0 := by
  rw [missed, if_pos rfl] at h
  --> h : (if product s v = moments then 0 else absent (product s v) p (list_place (product s v) p)) = 0
  by_cases odd : (momenta s + momenta v) % 2 = 1
  --> odd : (momenta s + momenta v) % 2 = 1
  · have := C.ω_parity (word s + word v)
    --> this : parity (word s + word v) * C.ω (C.Q (word s + word v)) = C.ω (C.Q (word s + word v))
    rw [show parity (word s + word v) = parity (word s) * parity (word v) by simp [parity], parity_word, parity_word, ← pow_add,
      neg_one_pow_eq_pow_mod_two, odd] at this
    --> this : (-1) ^ 1 * C.ω (C.Q (word s + word v)) = C.ω (C.Q (word s + word v))
    exact Rep.zero.cast (by linarith) fun i => if_neg (by rw [Numerics.product, if_pos odd]; /-> i : ℕ  ⊢ ¬(moments = i ∧ i < moments) -/ omega)
  --> odd : ¬(momenta s + momenta v) % 2 = 1
  have e : product s v = confirm (guess s v) s v := by rw [Numerics.product, if_neg odd]
  generalize guess s v = g at e
  --> g : ℕ;  e : product s v = confirm g s v
  rw [confirm] at e
  --> e : product s v = if g / 1024 < moments ∧ misfit (rights + g / 1024) (g % 1024 / 2) (g % 2) s v = 0 then g / 1024 else moments + 1
  split_ifs at e with c
  swap; /-> c : ¬(g / 1024 < moments ∧ misfit (rights + g / 1024) (g % 1024 / 2) (g % 2) s v = 0);  e : product s v = moments + 1 -/ · simp [e, absent] at h
  --> c : g / 1024 < moments ∧ misfit (rights + g / 1024) (g % 1024 / 2) (g % 2) s v = 0
  --> e : product s v = g / 1024
  rw [e, if_neg c.1.ne, absent] at h
  --> h : (if g / 1024 < moments ∧ list_place (g / 1024) p < list_count (g / 1024) ∧ listed (g / 1024) (list_place (g / 1024) p) = p then 0 else 1) = 0
  split_ifs at h with l
  --> l : g / 1024 < moments ∧ list_place (g / 1024) p < list_count (g / 1024) ∧ listed (g / 1024) (list_place (g / 1024) p) = p
  --> h : 0 = 0
  obtain ⟨a, b⟩ := of_misfit c.2
  --> a : ∀ x ∈ word (rights + g / 1024), g % 2 = 0 ∨ x ≤ 2 * (g % 1024 / 2)
  --> b : Multiset.map (fun x => if g % 2 = 0 then x + 2 * (g % 1024 / 2) else 2 * (g % 1024 / 2) - x) (word (rights + g / 1024)) = word s + word v
  refine (Rep.atom (mem := Listed p) c.1 ⟨_, l.2⟩ ?_).cast rfl fun i => if_congr (by omega) rfl rfl
  --> ⊢ C.ω (C.Q (word s + word v)) = moment C (g / 1024)
  rw [← b]
  --> ⊢ C.ω (C.Q (Multiset.map (fun x => if g % 2 = 0 then x + 2 * (g % 1024 / 2) else 2 * (g % 1024 / 2) - x) (word (rights + g / 1024)))) = moment C (g / 1024)
  by_cases f : g % 2 = 0 <;> simp only [f, if_true, if_false, false_or] at a ⊢
  --> f : g % 2 = 0;  a : ∀ x ∈ word (rights + g / 1024), True ∨ x ≤ 2 * (g % 1024 / 2)
  --> ⊢ C.ω (C.Q (Multiset.map (fun x => x + 2 * (g % 1024 / 2)) (word (rights + g / 1024)))) = moment C (g / 1024)
  exacts [C.ω_moved _ _, C.ω_flipped _ _ a]

variable (h2 : 2 ≤ sites) (hN : sites ≤ N)
include h2 hN

lemma tree (hd : Drops) {u p} (n) : ∀ s v st sign, sign < 2 → s < rights → v < rights → word s = st + start u n → missed n u s v p = 0 →
    Rep moments (moment C) (Listed p) ((-1) ^ sign * 2 ^ n * C.ω (C.SS st (C.Q (start u n) * C.Q (word v))))
      fun i => if i < moments then (share n u s v i sign : ℝ) - share n u s v i (1 - sign) else 0 := by
  induction n with
  | zero =>
    --> ⊢ ∀ (s v : ℕ) (st : Multiset ℕ), ∀ sign < 2, s < rights → v < rights → word s = st + start u 0 → missed 0 u s v p = 0 → Rep moments (moment C) (Listed p) ((-1) ^ sign * 2 ^ 0 * C.ω ((C.SS st) (C.Q (start u 0) * C.Q (word v)))) fun i => if i < moments then ↑(share 0 u s v i sign) - ↑(share 0 u s v i (1 - sign)) else 0
    intro s v st sign hsign _ _ e h
    --> C : Chain A N w δ e✝;  s v : ℕ;  st : Multiset ℕ;  sign : ℕ;  hsign : sign < 2;  a✝¹ : s < rights
    --> a✝ : v < rights;  e : word s = st + start u 0;  h : missed 0 u s v p = 0
    refine (Rep.smul ((-1) ^ sign) fun _ => leaf C h).cast (by simp [e, start, C.SS_Q]) fun i => ?_
    --> i : ℕ
    --> ⊢ (if i < moments then … else 0) = (-1) ^ sign * if product s v = i ∧ i < moments then 1 else 0
    have z : ∀ g, share 0 u s v i g = if product s v = i ∧ g = 0 then 1 else 0 := fun g => by rw [share, if_pos rfl]
    rw [z, z]
    --> ⊢ (if i < moments then ↑(if product s v = i ∧ sign = 0 then 1 else 0) - ↑(if product s v = i ∧ 1 - sign = 0 then 1 else 0) else 0) = …
    interval_cases sign <;> by_cases a : product s v = i <;> by_cases b : i < moments <;> simp [a, b]
  | succ n ih =>
    --> ih : ∀ (s v : ℕ) (st : Multiset ℕ), ∀ sign < 2, s < rights → v < rights → word s = st + start u n → missed n u s v p = 0 → Rep moments (moment C) (Listed p) ((-1) ^ sign * 2 ^ n * C.ω ((C.SS st) (C.Q (start u n) * C.Q (word v)))) fun i => if i < moments then ↑(share n u s v i sign) - ↑(share n u s v i (1 - sign)) else 0
    --> ⊢ ∀ (s v : ℕ) (st : Multiset ℕ), ∀ sign < 2, s < rights → v < rights → word s = st + start u (n + 1) → missed (n + 1) u s v p = 0 → Rep moments (moment C) (Listed p) ((-1) ^ sign * 2 ^ (n + 1) * C.ω ((C.SS st) (C.Q (start u (n + 1)) * C.Q (word v)))) fun i => if i < moments then ↑(share (n + 1) u s v i sign) - ↑(share (n + 1) u s v i (1 - sign)) else 0
    intro s v st sign hsign hs hv e h
    --> C : Chain A N w δ e✝;  s v : ℕ;  st : Multiset ℕ;  sign : ℕ;  hsign : sign < 2;  hs : s < rights
    --> hv : v < rights;  e : word s = st + start u (n + 1);  h : missed (n + 1) u s v p = 0
    rw [missed, if_neg n.succ_ne_zero] at h
    --> h : ((missed (n + 1 - 1) u s v p + if power v (letter u (n + 1 - 1) - 1) = 0 then 0 else missed (n + 1 - 1) u (drop s (letter u (n + 1 - 1))) (drop v (letter u (n + 1 - 1) - 1)) p) + if power v (letter u (n + 1 - 1) + 1) = 0 then 0 else missed (n + 1 - 1) u (drop s (letter u (n + 1 - 1))) (drop v (letter u (n + 1 - 1) + 1)) p) = 0
    simp only [Nat.add_sub_cancel, Nat.add_eq_zero_iff] at h
    --> h : (missed n u s v p = 0 ∧ (if power v (letter u n - 1) = 0 then 0 else missed n u (drop s (letter u n)) (drop v (letter u n - 1)) p) = 0) ∧ (if power v (letter u n + 1) = 0 then 0 else missed n u (drop s (letter u n)) (drop v (letter u n + 1)) p) = 0
    rw [start_succ, Multiset.add_cons] at e
    --> e : word s = letter u n ::ₘ (st + start u n)
    have ds := of_drop h2 hd hs (j := letter u n) (by simp [e])
    --> ds : drop s (letter u n) < rights ∧ word (drop s (letter u n)) = (word s).erase (letter u n)
    have side : ∀ j sign, sign < 2 → (if power v j = 0 then 0 else missed n u (drop s (letter u n)) (drop v j) p) = 0 →
        Rep moments (moment C) (Listed p) (power v j * ((-1) ^ sign * 2 ^ n * C.ω (C.SS st (C.Q (start u n) * C.Q ((word v).erase j)))))
        fun i => power v j * if i < moments then (share n u (drop s (letter u n)) (drop v j) i sign : ℝ)
          - share n u (drop s (letter u n)) (drop v j) i (1 - sign) else 0 := fun j sign hsign h => Rep.smul _ fun h0 => by
      --> hsign✝ : sign✝ < 2;  j : ℕ
      --> h : (if power v j = 0 then 0 else missed n u (drop s (letter u n)) (drop v j) p) = 0
      --> h0 : ↑(power v j) ≠ 0
      --> ⊢ Rep moments (moment C) (Listed p) ((-1) ^ sign * 2 ^ n * C.ω ((C.SS st) (C.Q (start u n) * C.Q ((word v).erase j)))) fun i => if i < moments then ↑(share n u (drop s (letter u n)) (drop v j) i sign) - ↑(share n u (drop s (letter u n)) (drop v j) i (1 - sign)) else 0
      have h0 : power v j ≠ 0 := mod_cast h0
      have dv := of_drop h2 hd hv (j := j) (by simpa [← count_word] using h0)
      --> dv : drop v j < rights ∧ word (drop v j) = (word v).erase j
      rw [← dv.2]
      --> ⊢ Rep moments (moment C) (Listed p) ((-1) ^ sign * 2 ^ n * C.ω ((C.SS st) (C.Q (start u n) * C.Q (word (drop v j))))) …
      exact ih _ _ st sign hsign ds.1 dv.1 (by simp [ds.2, e]) (by rwa [if_neg h0] at h)
    refine (((Rep.smul 2 fun _ => ih s v (letter u n ::ₘ st) sign hsign hs hv (by simp [e]) h.1.1).add (side _ sign hsign h.1.2)).add
      (side _ (1 - sign) (by omega) h.2)).cast ?_ fun i => ?_
    --> ⊢ (-1) ^ sign * 2 ^ (n + 1) * … = 2 * ((-1) ^ sign * 2 ^ n * C.ω ((C.SS (letter u n ::ₘ st)) (C.Q (start u n) * C.Q (word v)))) + ↑(power v (letter u n - 1)) * ((-1) ^ sign * 2 ^ n * C.ω ((C.SS st) (C.Q (start u n) * C.Q ((word v).erase (letter u n - 1))))) + ↑(power v (letter u n + 1)) * ((-1) ^ (1 - sign) * 2 ^ n * C.ω ((C.SS st) (C.Q (start u n) * C.Q ((word v).erase (letter u n + 1)))))
    · rw [start_succ, C.moyal_step (by rw [letter]; omega) (inside_word h2 hN v)]
      --> ⊢ (-1) ^ sign * 2 ^ (n + 1) * C.ω ((C.SS (letter u n ::ₘ st)) (C.Q (start u n) * C.Q (word v)) + (1 / 2) • ((C.SS st) (C.Q (start u n) * C.dQ (letter u n - 1) (word v)) - (C.SS st) (C.Q (start u n) * C.dQ (letter u n + 1) (word v)))) = …
      simp only [Chain.dQ, count_word, mul_smul_comm, map_add, map_sub, map_smul, smul_eq_mul]
      interval_cases sign <;> ring
    --> i : ℕ  ⊢ (long)
    · have z : ∀ a b : ℕ, (if a = 0 then 0 else a * b) = a * b := fun a b => by split_ifs with h <;> simp [h]
      rw [share.eq_1 (n + 1), share.eq_1 (n + 1)]
      simp only [if_neg n.succ_ne_zero, Nat.add_sub_cancel, z]
      split_ifs <;> push_cast <;> ring

lemma star_product (hd : Drops) {u v p} (hu : u < rights) (hv : v < rights) (h : missed (degree u) u u v p = 0) :
    Rep moments (moment C) (Listed p) (C.form (C.Q (word u)) (C.Q (word v))) fun i => if i < moments then signed_share u v i else 0 := by
  refine (Rep.smul (2 ^ degree u)⁻¹ fun _ => tree C h2 hN hd (u := u) (degree u) u v 0 (momenta u % 2) (by omega) hu hv (by simp [word]) h).cast ?_ fun i => ?_
  --> ⊢ (C.form (C.Q (word u))) (C.Q (word v)) = (2 ^ degree u)⁻¹ * ((-1) ^ (momenta u % 2) * 2 ^ degree u * C.ω ((C.SS 0) (C.Q (start u (degree u)) * C.Q (word v))))
  · rw [C.form_apply, C.star_Q, parity_word, neg_one_pow_eq_pow_mod_two]
    --> ⊢ C.ω ((-1) ^ (momenta u % 2) • C.Q (word u) * C.Q (word v)) = …
    simp [word]; /-> ⊢ (-1) ^ (momenta u % 2) * C.ω (C.Q (start u (degree u)) * C.Q (start v (degree v))) = (2 ^ degree u)⁻¹ * (… * C.ω (C.Q (start u (degree u)) * C.Q (start v (degree v)))) -/ field_simp
  --> i : ℕ
  --> ⊢ (if i < moments then signed_share u v i else 0) = (2 ^ degree u)⁻¹ * if i < moments then ↑(share (degree u) u u v i (momenta u % 2)) - ↑(share (degree u) u u v i (1 - momenta u % 2)) else 0
  · simp [signed_share, div_eq_inv_mul]

/-- The right factor of column `b` in a row of block `k` with the label `p`. -/
def column (k p b : ℕ) : A :=
  ∑ c ∈ range (2 * reach + 1), plain k p (label k b % 2) c • C.Q (moved c (word (basis k b))) + if kind k < 2 then 0 else
    ∑ j ∈ range (2 * sites), (pol (before k p (label k b % 2) j) (C.z j) * C.Q (moved reach (word (basis k b)))
      - C.Q (moved reach (word (basis k b))) * pol (after p (label k b % 2) j) (C.z j))

lemma column_rep {k p b} (x : A)
    (mv : ∀ c < 2 * reach + 1, c = reach ∨ kind k = 1 ∧ label k b % 2 = 1 → move (basis k b) c < rights ∧ word (move (basis k b) c) = moved c (word (basis k b)))
    (h : (∀ c < 2 * reach + 1, plain k p (label k b % 2) c = 0 ∨ linked k p (move (basis k b) c) b ≠ 0) ∧
      (kind k < 2 ∨ ∀ j < 2 * sites, ∀ n < 5, ∀ x < 5, ∀ y < 5, ways (placed k b) j n x y = 0 ∨ term k p (label k b % 2) (placed k b) j n x y = 0 ∨
        unlike (edit (placed k b) j n x y) (placed k b) j n x y = 0 ∧ linked k p (edit (placed k b) j n x y) b ≠ 0)) :
    Rep rights (fun v => C.form x (C.Q (word v))) (fun v => linked k p v b ≠ 0) (C.form x (column C k p b)) (expansion k p b (placed k b)) := by
  unfold expansion
  rw [column, map_add, map_sum]
  refine Rep.add (Rep.sum fun c hc => ?_) ?_
  --> c : ℕ;  hc : c < 2 * reach + 1
  --> ⊢ Rep rights … (fun v => linked k p v b ≠ 0) ((C.form x) (plain k p (label k b % 2) c • C.Q (moved c (word (basis k b))))) fun v => if plain k p (label k b % 2) c ≠ 0 ∧ move (basis k b) c = v then plain k p (label k b % 2) c else 0
  · refine (Rep.smul (a := C.form x (C.Q (moved c (word (basis k b))))) (G := fun v => if move (basis k b) c = v then 1 else 0)
      (plain k p (label k b % 2) c) fun h0 => ?_).cast (by simp) fun v => by grind
    --> h0 : plain k p (label k b % 2) c ≠ 0
    --> ⊢ Rep rights … (fun v => linked k p v b ≠ 0) ((C.form x) (C.Q (moved c (word (basis k b))))) fun v => if move (basis k b) c = v then 1 else 0
    have := mv c hc (by rw [plain] at h0; /-> h0 : (if p = label k b % 2 then if c = reach then constant k else 0 else if kind k = 1 ∧ p = 0 then push k 0 / (2 * (↑c - ↑reach) + 1) else 0) ≠ 0  ⊢ c = reach ∨ kind k = 1 ∧ label k b % 2 = 1 -/ grind)
    --> this : move (basis k b) c < rights ∧ word (move (basis k b) c) = moved c (word (basis k b))
    exact Rep.atom this.1 ((h.1 c hc).resolve_left h0) (by rw [this.2])
  by_cases hk : kind k < 2 <;> simp only [hk, if_true, if_false]
  --> hk : kind k < 2
  --> ⊢ Rep rights (fun v => (C.form x) (C.Q (word v))) (fun v => linked k p v b ≠ 0) ((C.form x) 0) fun v => 0
  · rw [map_zero]; /-> ⊢ Rep rights (fun v => (C.form x) (C.Q (word v))) (fun v => linked k p v b ≠ 0) 0 fun v => 0 -/ exact .zero
  --> hk : ¬kind k < 2  ⊢ (long)
  rw [map_sum, ← show word (placed k b) = _ from (mv reach (by omega) (.inl rfl)).2]
  refine Rep.sum fun j hj => ?_
  --> j : ℕ;  hj : j < 2 * sites
  --> ⊢ Rep rights … (fun v => linked k p v b ≠ 0) ((C.form x) (pol (before k p (label k b % 2) j) (C.z j) * C.Q (word (placed k b)) - C.Q (word (placed k b)) * pol (after p (label k b % 2) j) (C.z j))) fun v => ∑ n ∈ range 5, ∑ x ∈ range 5, ∑ y ∈ range 5, if ways (placed k b) j n x y ≠ 0 ∧ edit (placed k b) j n x y = v then term k p (label k b % 2) (placed k b) j n x y else 0
  rw [C.pol_Q (by omega) (inside_word h2 hN _)]
  --> ⊢ Rep rights … (fun v => linked k p v b ≠ 0) ((C.form x) (∑ n ∈ range 5, ∑ k_1 ∈ range 5, ∑ l ∈ range 5, (moyal (before k p (label k b % 2) j) (after p (label k b % 2) j) n k_1 l * ↑((Multiset.count (j - 1) (word (placed k b))).descFactorial k_1 * (Multiset.count (j + 1) (word (placed k b))).descFactorial l)) • C.Q (Chain.edited (word (placed k b)) j n k_1 l))) …
  simp only [map_sum]
  --> ⊢ Rep rights … (fun v => linked k p v b ≠ 0) (∑ x_1 ∈ range 5, ∑ x_2 ∈ range 5, ∑ x_3 ∈ range 5, (C.form x) ((moyal (before k p (label k b % 2) j) (after p (label k b % 2) j) x_1 x_2 x_3 * ↑(… x_2 * … x_3)) • C.Q (Chain.edited (word (placed k b)) j x_1 x_2 x_3))) …
  refine Rep.sum fun n hn => Rep.sum fun a ha => Rep.sum fun c hc => ?_
  --> n : ℕ;  hn : n < 5;  a : ℕ;  ha : a < 5;  c : ℕ;  hc : c < 5
  --> ⊢ Rep rights … (fun v => linked k p v b ≠ 0) ((C.form x) ((moyal (before k p (label k b % 2) j) (after p (label k b % 2) j) n a c * ↑(… a * … c)) • C.Q (Chain.edited (word (placed k b)) j n a c))) fun v => if ways (placed k b) j n a c ≠ 0 ∧ edit (placed k b) j n a c = v then term k p (label k b % 2) (placed k b) j n a c else 0
  refine (Rep.smul (a := C.form x (C.Q (Chain.edited (word (placed k b)) j n a c))) (G := fun v => if edit (placed k b) j n a c = v then 1 else 0)
    (term k p (label k b % 2) (placed k b) j n a c) fun h0 => ?_).cast ?_ fun v => ?_
  --> h0 : term k p (label k b % 2) (placed k b) j n a c ≠ 0
  --> ⊢ Rep rights … (fun v => linked k p v b ≠ 0) ((C.form x) (C.Q …)) fun v => if edit (placed k b) j n a c = v then 1 else 0
  · obtain ⟨u, l⟩ := ((h.2.resolve_left hk j hj n hn a ha c hc).resolve_left fun h => h0 (by simp [term, h])).resolve_left h0
    --> u : unlike (edit (placed k b) j n a c) (placed k b) j n a c = 0
    --> l : linked k p (edit (placed k b) j n a c) b ≠ 0
    have := of_unlike h2 hj u
    --> this : edit (placed k b) j n a c < rights ∧ word (edit (placed k b) j n a c) = Chain.edited (word (placed k b)) j n a c
    exact Rep.atom this.1 l (by rw [this.2])
  --> ⊢ (C.form x) … = … * (C.form x) (C.Q (Chain.edited (word (placed k b)) j n a c))
  · rw [map_smul, smul_eq_mul]
    --> ⊢ … * … * … = term k p (label k b % 2) (placed k b) j n a c * (C.form x) (C.Q (Chain.edited (word (placed k b)) j n a c))
    congr 1
    --> ⊢ moyal (before k p (label k b % 2) j) (after p (label k b % 2) j) n a c * ↑((Multiset.count (j - 1) (word (placed k b))).descFactorial a * (Multiset.count (j + 1) (word (placed k b))).descFactorial c) = term k p (label k b % 2) (placed k b) j n a c
    simp only [term, ways, moyal, count_word, Nat.descFactorial_eq_prod_range]
    split_ifs
    --> h✝ : n + a + c < 5  ⊢ (long)
    · ring
    --> h✝ : ¬n + a + c < 5
    --> ⊢ 0 * ↑((∏ i ∈ range a, (power (placed k b) (j - 1) - i)) * ∏ i ∈ range c, (power (placed k b) (j + 1) - i)) = ↑0 * (before k p (label k b % 2) j (n + a + c) * (-1) ^ c - after p (label k b % 2) j (n + a + c) * (-1) ^ a) / (↑n.factorial * ↑a.factorial * ↑c.factorial * 2 ^ (a + c))
    · simp
  --> v : ℕ
  --> ⊢ (if … then … else 0) = term k p (label k b % 2) (placed k b) j n a c * if edit (placed k b) j n a c = v then 1 else 0
  · by_cases h : ways (placed k b) j n a c = 0
    --> h : ways (placed k b) j n a c = 0
    · simp [term, h]
    --> h : ¬ways (placed k b) j n a c = 0
    · simp [h]

lemma block_nonneg {k} (hδ : δ ≤ slack) (hX : psd (size k) fun a b => gram k a b)
    (mv : ∀ a < size k, word (placed k a) = moved reach (word (basis k a)))
    (k0 : kind k ≠ 0 ∨ 0 ≤ Numerics.constant k ∧ ∀ a < size k, label k a = 0)
    (k1 : kind k ≠ 1 ∨ 0 ≤ Numerics.push k 0 ∧ Real.pi * Numerics.push k 0 < 4 * Numerics.constant k ∧ ∀ a < size k, momenta (basis k a) % 2 = label k a % 2 ∧
      (∀ n < degree (basis k a), letter (basis k a) n ≤ 2 * reach + 1) ∧ ∀ b < size k, gram k a b = gram k b a)
    (k2 : kind k < 2 ∨ slack + ∑ j ∈ range (2 * sites),
      (if j % 2 = 1 then ∑ m ∈ range 5, w m * Numerics.push k j ^ m / m.factorial else Numerics.push k j ^ 2 / 2) ≤ Numerics.constant k)
    {M : ℕ} (hM : 0 < M) (big : M + 3 * reach + 2 ≤ N)
    (hγ : Real.pi * Numerics.push k 0 < 4 * Numerics.constant k → Real.pi * (M + 2 * reach) * Numerics.push k 0 ≤ 4 * M * Numerics.constant k) :
    0 ≤ ∑ a ∈ range (size k), ∑ b ∈ range (size k), gram k a b * C.form (C.Q (moved reach (word (basis k a)))) (column C k (label k a % 2) b) := by
  obtain h | h | h : kind k = 0 ∨ kind k = 1 ∨ ¬kind k < 2 := by omega
  · obtain ⟨c, l⟩ := k0.resolve_left (not_not.2 h)
    --> c : 0 ≤ constant k;  l : ∀ a < size k, label k a = 0
    refine (mul_nonneg c (C.plain_block hX fun a => C.Q (moved reach (word (basis k a))))).trans_eq ?_
    --> ⊢ constant k * ∑ a ∈ range (size k), ∑ b ∈ range (size k), gram k a b * … (C.Q (moved reach (word (basis k b)))) = ∑ a ∈ range (size k), ∑ b ∈ range (size k), gram k a b * (C.form (C.Q (moved reach (word (basis k a))))) (column C k (label k a % 2) b)
    simp only [mul_sum]
    --> ⊢ ∑ x ∈ range (size k), ∑ i ∈ range (size k), constant k * (gram k x i * (C.form (C.Q (moved reach (word (basis k x))))) (C.Q (moved reach (word (basis k i))))) = …
    refine sum_congr rfl fun a ha => sum_congr rfl fun b hb => ?_
    --> a : ℕ;  ha : a ∈ range (size k);  b : ℕ;  hb : b ∈ range (size k)
    --> ⊢ constant k * (gram k a b * … (C.Q (moved reach (word (basis k b))))) = gram k a b * (C.form (C.Q (moved reach (word (basis k a))))) (column C k (label k a % 2) b)
    simp [column, h, plain, l a (mem_range.1 ha), l b (mem_range.1 hb), show reach ≤ 2 * reach by omega]; /-> ⊢ … = gram k a b * (constant k * … (C.Q (moved reach (word (basis k b))))) -/ ring
  · obtain ⟨l, g, p⟩ := k1.resolve_left (not_not.2 h)
    --> l : 0 ≤ push k 0;  g : Real.pi * push k 0 < 4 * constant k
    --> p : ∀ a < size k, momenta (basis k a) % 2 = label k a % 2 ∧ (∀ n < degree (basis k a), letter (basis k a) n ≤ 2 * reach + 1) ∧ ∀ b < size k, gram k a b = gram k b a
    refine (C.hilbert_block hX (fun a ha => (p a ha).2.2) big (fun a => word (basis k a)) (fun a ha x hx => ⟨(inside_word h2 hN _ x hx).1, ?_⟩)
      (fun a => label k a % 2) (fun _ => by omega) (fun a ha => ?_) l hM (hγ g)).trans_eq ?_
    --> a : ℕ;  ha : a < size k;  x : ℕ;  hx : x ∈ word (basis k a)  ⊢ x ≤ 2 * reach + 1
    · obtain ⟨n, hn, rfl⟩ := mem_word.1 hx; /-> n : ℕ;  hn : n < degree (basis k a);  hx : letter (basis k a) n ∈ word (basis k a)  ⊢ letter (basis k a) n ≤ 2 * reach + 1 -/ exact (p a ha).2.1 n hn
    --> a : ℕ;  ha : a < size k  ⊢ parity (word (basis k a)) = (-1) ^ (label k a % 2)
    · rw [parity_word, neg_one_pow_eq_pow_mod_two, (p a ha).1]
    --> ⊢ ∑ a ∈ range (size k), ∑ b ∈ range (size k), gram k a b * … (∑ c ∈ range (2 * reach + 1), (if label k a % 2 = label k b % 2 then if c = reach then constant k else 0 else if label k a % 2 = 0 then push k 0 / (2 * (↑c - ↑reach) + 1) else 0) • C.Q (moved c (word (basis k b)))) = ∑ a ∈ range (size k), ∑ b ∈ range (size k), gram k a b * (C.form (C.Q (moved reach (word (basis k a))))) (column C k (label k a % 2) b)
    · simp only [column, h, plain, true_and, Nat.one_lt_two, if_true, add_zero]
  · refine (C.ground_block hX hN (fun a => moved reach (word (basis k a))) (fun a ha => mv a ha ▸ inside_word h2 le_rfl _)
      (fun a => label k a % 2) (fun _ => by omega) (Numerics.push k) (c := Numerics.constant k) (le_trans (add_le_add hδ (le_of_eq ?_)) (k2.resolve_left h))).trans_eq ?_
    --> ⊢ ∑ i ∈ range (2 * sites), cost w i (push k i) = ∑ j ∈ range (2 * sites), if j % 2 = 1 then ∑ m ∈ range 5, w m * push k j ^ m / ↑m.factorial else push k j ^ 2 / 2
    · simp [cost, taylor, show w 0 = 0 by simp [w]]
    refine sum_congr rfl fun a ha => sum_congr rfl fun b hb => ?_
    --> a : ℕ;  ha : a ∈ range (size k);  b : ℕ;  hb : b ∈ range (size k)  ⊢ (long)
    rw [column, if_neg h]
    refine congrArg _ (congrArg _ (congrArg₂ _ ?_ rfl))
    --> ⊢ (if label k a % 2 = label k b % 2 then constant k else 0) • C.Q (moved reach (word (basis k b))) = ∑ c ∈ range (2 * reach + 1), plain k (label k a % 2) (label k b % 2) c • C.Q (moved c (word (basis k b)))
    by_cases e : label k a % 2 = label k b % 2 <;> simp [plain, e, show reach ≤ 2 * reach by omega, show kind k ≠ 1 by omega]

omit h2 in
include C in
theorem certificate (F : Facts) (hδ : δ ≤ slack) {M : ℕ} (hM : 0 < M) (big : M + 3 * reach + 2 ≤ N)
    (hγ : ∀ k ∈ range blocks, Real.pi * Numerics.push k 0 < 4 * Numerics.constant k → Real.pi * (M + 2 * reach) * Numerics.push k 0 ≤ 4 * M * Numerics.constant k) :
    N * lower ≤ e := by
  obtain ⟨-, hd, ⟨h2, d0, un⟩, hmv, hX, k0, k1, k2, lk, lab, col, hr, srt, mis, ⟨m6, first⟩, tot, low, -⟩ := F
  --> hd : ∀ v < rights, ∀ j < 2 * sites, power v j = 0 ∨ unlike (drop v j) v (j + 1) 0 1 0 = 0
  --> h2 : 2 ≤ sites;  d0 : degree 0 = 0;  un : 0 < unit
  --> hmv : ∀ k < blocks, ∀ a < size k, ∀ c < 2 * reach + 1, if c = reach ∨ kind k = 1 ∧ label k a % 2 = 1 then move (basis k a) c < rights ∧ misfit (basis k a) c 0 0 (move (basis k a) c) = 0 else 0 = 0
  --> hX : ∀ k < blocks, psd (size k) fun a b => gram k a b
  --> k0 : ∀ k < blocks, kind k ≠ 0 ∨ 0 ≤ constant k ∧ ∀ a < size k, label k a = 0
  --> k1 : ∀ k < blocks, kind k ≠ 1 ∨ 0 ≤ push k 0 ∧ Real.pi * push k 0 < 4 * constant k ∧ ∀ a < size k, momenta (basis k a) % 2 = label k a % 2 ∧ (∀ n < degree (basis k a), letter (basis k a) n ≤ 2 * reach + 1) ∧ ∀ b < size k, gram k a b = gram k b a
  --> k2 : ∀ k < blocks, kind k < 2 ∨ (slack + ∑ j ∈ range (2 * sites), if j % 2 = 1 then ∑ m ∈ range 5, w m * push k j ^ m / ↑m.factorial else push k j ^ 2 / 2) ≤ constant k
  --> lk : ∀ k < blocks, ∀ p < 2, ∀ v < rights, ∀ s < link_count k p v, link (link_start k p v + s) 0 = k ∧ link (link_start k p v + s) 1 = p ∧ link (link_start k p v + s) 2 = v ∧ link (link_start k p v + s) 3 < size k ∧ (s = 0 ∨ link (link_start k p v + (s - 1)) 3 < link (link_start k p v + s) 3)
  --> lab : ∀ k < blocks, labels k ≤ 2 ∧ ∀ a < size k, label k a % 2 < labels k
  --> col : ∀ b < rows, ∀ k < blocks, ∀ p < labels k, b ≥ size k ∨ (∀ c < 2 * reach + 1, plain k p (label k b % 2) c = 0 ∨ linked k p (move (basis k b) c) b ≠ 0) ∧ (kind k < 2 ∨ ∀ j < 2 * sites, ∀ n < 5, ∀ x < 5, ∀ y < 5, ways (placed k b) j n x y = 0 ∨ term k p (label k b % 2) (placed k b) j n x y = 0 ∨ unlike (edit (placed k b) j n x y) (placed k b) j n x y = 0 ∧ linked k p (edit (placed k b) j n x y) b ≠ 0)
  --> hr : ∀ k < blocks, size k ≤ rows
  --> srt : ∀ i < moments, ∀ s < list_count i, listed i s < products ∧ (s = 0 ∨ listed i (s - 1) < listed i s)
  --> mis : ∀ a < rows, ∀ k < blocks, ∀ v < rights, terms k a v = 0 ∨ missed (degree (placed k a)) (placed k a) (placed k a) v ((k * rows + a) * rights + v) = 0
  --> m6 : 6 ≤ moments
  --> first : ∀ i < 6, (degree (rights + i) = if i < 5 then i else 2) ∧ ∀ n < degree (rights + i), letter (rights + i) n = if i < 5 then 3 else 2
  --> tot : ∀ i < moments, i = 0 ∨ total i = if i < 5 then unit * w i / ↑i.factorial else if i = 5 then -unit / 2 else 0
  --> low : lower ≤ -total 0 / unit
  have mv : ∀ k < blocks, ∀ b < size k, ∀ c < 2 * reach + 1, c = reach ∨ kind k = 1 ∧ label k b % 2 = 1 →
      move (basis k b) c < rights ∧ word (move (basis k b) c) = moved c (word (basis k b)) := fun k hk b hb c hc h => by
    --> k : ℕ;  hk : k < blocks;  b : ℕ;  hb : b < size k;  c : ℕ;  hc : c < 2 * reach + 1
    --> h : c = reach ∨ kind k = 1 ∧ label k b % 2 = 1
    --> ⊢ move (basis k b) c < rights ∧ word (move (basis k b) c) = moved c (word (basis k b))
    have := hmv k hk b hb c hc
    --> this : if c = reach ∨ kind k = 1 ∧ label k b % 2 = 1 then move (basis k b) c < rights ∧ misfit (basis k b) c 0 0 (move (basis k b) c) = 0 else 0 = 0
    rw [if_pos h] at this
    --> this : move (basis k b) c < rights ∧ misfit (basis k b) c 0 0 (move (basis k b) c) = 0
    exact ⟨this.1, by simpa [moved, Multiset.card_eq_zero.1 ((card_word 0).trans d0)] using (of_misfit this.2).2.symm⟩
  have pl : ∀ k < blocks, ∀ a < size k, placed k a < rights ∧ word (placed k a) = moved reach (word (basis k a)) :=
    fun k hk a ha => mv k hk a ha reach (by omega) (.inl rfl)
  have one : 0 ≤ ∑ k ∈ range blocks, ∑ a ∈ range rows, ∑ v ∈ range rights, weight k a v * C.form (C.Q (word (placed k a))) (C.Q (word v)) := by
    refine sum_nonneg fun k hk' => ?_
    --> k : ℕ;  hk' : k ∈ range blocks
    --> ⊢ 0 ≤ ∑ a ∈ range rows, ∑ v ∈ range rights, weight k a v * (C.form (C.Q (word (placed k a)))) (C.Q (word v))
    have hk := mem_range.1 hk'
    --> hk : k < blocks
    rw [← sum_subset (range_subset_range.2 (hr k hk)) fun a _ ha => by simp [weight, terms, mt mem_range.2 ha]]
    --> ⊢ 0 ≤ ∑ x ∈ range (size k), ∑ v ∈ range rights, weight k x v * (C.form (C.Q (word (placed k x)))) (C.Q (word v))
    refine (block_nonneg C h2 hN hδ (hX k hk) (fun a ha => (pl k hk a ha).2) (k0 k hk) (k1 k hk) (k2 k hk) hM big (hγ k hk')).trans_eq
      (sum_congr rfl fun a ha => ?_)
    --> a : ℕ;  ha : a ∈ range (size k)
    --> ⊢ ∑ b ∈ range (size k), gram k a b * (C.form (C.Q (moved reach (word (basis k a))))) (column C k (label k a % 2) b) = ∑ v ∈ range rights, weight k a v * (C.form (C.Q (word (placed k a)))) (C.Q (word v))
    rw [mem_range] at ha
    --> ha : a < size k
    rw [← (pl k hk a ha).2]
    --> ⊢ ∑ b ∈ range (size k), gram k a b * (C.form (C.Q (word (placed k a)))) (column C k (label k a % 2) b) = …
    have r b (hb : b < size k) := column_rep C h2 hN (C.Q (word (placed k a))) (mv k hk b hb)
      ((col b (hb.trans_le (hr k hk)) k hk _ ((lab k hk).2 a ha)).resolve_left (by omega))
    --> r : ∀ b < size k, Rep rights (fun v => (C.form (C.Q (word (placed k a)))) (C.Q (word v))) (fun v => linked k (label k a % 2) v b ≠ 0) ((C.form (C.Q (word (placed k a)))) (column C k (label k a % 2) b)) (expansion k (label k a % 2) b (placed k b))
    have R := Rep.sum fun b hb => Rep.smul (gram k a b) fun _ => (r b hb).loose
    --> R : Rep rights (fun v => (C.form (C.Q (word (placed k a)))) (C.Q (word v))) (fun x => True) (∑ j ∈ range (size k), gram k a j * (C.form (C.Q (word (placed k a)))) (column C k (label k a % 2) j)) fun i => ∑ j ∈ range (size k), gram k a j * expansion k (label k a % 2) j (placed k j) i
    refine R.1.trans (sum_congr rfl fun v hv => congrArg (· * _) ?_)
    --> v : ℕ;  hv : v ∈ range rights
    --> ⊢ (fun i => ∑ j ∈ range (size k), gram k a j * expansion k (label k a % 2) j (placed k j) i) v = weight k a v
    have l := lk k hk (label k a % 2) (by omega) v (mem_range.1 hv)
    --> l : ∀ s < link_count k (label k a % 2) v, link (link_start k (label k a % 2) v + s) 0 = k ∧ link (link_start k (label k a % 2) v + s) 1 = label k a % 2 ∧ link (link_start k (label k a % 2) v + s) 2 = v ∧ link (link_start k (label k a % 2) v + s) 3 < size k ∧ (s = 0 ∨ link (link_start k (label k a % 2) v + (s - 1)) 3 < link (link_start k (label k a % 2) v + s) 3)
    beta_reduce
    --> ⊢ ∑ j ∈ range (size k), gram k a j * expansion k (label k a % 2) j (placed k j) v = weight k a v
    rw [weight, terms, if_pos ha, ← sum_listed (L := fun s => link (link_start k (label k a % 2) v + s) 3) (fun s hs => (l s hs).2.2.2)]
    --> ⊢ ∑ s ∈ range (link_count k (label k a % 2) v), gram k a (link (link_start k (label k a % 2) v + s) 3) * expansion k (label k a % 2) (link (link_start k (label k a % 2) v + s) 3) (placed k (link (link_start k (label k a % 2) v + s) 3)) v = ∑ s ∈ range (link_count k (label k a % 2) v), gram k a (link (link_start k (label k a % 2) v + s) 3) * link_value (link_start k (label k a % 2) v + s)
    · refine sum_congr rfl fun s hs => ?_
      --> s : ℕ;  hs : s ∈ range (link_count k (label k a % 2) v)
      --> ⊢ gram k a (link (link_start k (label k a % 2) v + s) 3) * expansion k (label k a % 2) (link (link_start k (label k a % 2) v + s) 3) (placed k (link (link_start k (label k a % 2) v + s) 3)) v = gram k a (link (link_start k (label k a % 2) v + s) 3) * link_value (link_start k (label k a % 2) v + s)
      obtain ⟨a, b, c, -⟩ := l s (mem_range.1 hs)
      --> ha : a✝ < size k
      --> r : ∀ b < size k, Rep rights (fun v => (C.form (C.Q (word (placed k a✝)))) (C.Q (word v))) (fun v => linked k (label k a✝ % 2) v b ≠ 0) ((C.form (C.Q (word (placed k a✝)))) (column C k (label k a✝ % 2) b)) (expansion k (label k a✝ % 2) b (placed k b))
      --> R : Rep rights (fun v => (C.form (C.Q (word (placed k a✝)))) (C.Q (word v))) (fun x => True) (∑ j ∈ range (size k), gram k a✝ j * (C.form (C.Q (word (placed k a✝)))) (column C k (label k a✝ % 2) j)) fun i => ∑ j ∈ range (size k), gram k a✝ j * expansion k (label k a✝ % 2) j (placed k j) i
      --> l : ∀ s < link_count k (label k a✝ % 2) v, link (link_start k (label k a✝ % 2) v + s) 0 = k ∧ link (link_start k (label k a✝ % 2) v + s) 1 = label k a✝ % 2 ∧ link (link_start k (label k a✝ % 2) v + s) 2 = v ∧ link (link_start k (label k a✝ % 2) v + s) 3 < size k ∧ (s = 0 ∨ link (link_start k (label k a✝ % 2) v + (s - 1)) 3 < link (link_start k (label k a✝ % 2) v + s) 3)
      --> hs : s ∈ range (link_count k (label k a✝ % 2) v)
      --> a : link (link_start k (label k a✝ % 2) v + s) 0 = k
      --> b : link (link_start k (label k a✝ % 2) v + s) 1 = label k a✝ % 2
      --> c : link (link_start k (label k a✝ % 2) v + s) 2 = v
      --> ⊢ gram k a✝ (link (link_start k (label k a✝ % 2) v + s) 3) * expansion k (label k a✝ % 2) (link (link_start k (label k a✝ % 2) v + s) 3) (placed k (link (link_start k (label k a✝ % 2) v + s) 3)) v = gram k a✝ (link (link_start k (label k a✝ % 2) v + s) 3) * link_value (link_start k (label k a✝ % 2) v + s)
      rw [link_value, a, b, c]
    --> ⊢ ∀ p < size k, (¬∃ s < link_count k (label k a % 2) v, link (link_start k (label k a % 2) v + s) 3 = p) → gram k a p * expansion k (label k a % 2) p (placed k p) v = 0
    · intro b hb h
      --> b : ℕ;  hb : b < size k
      --> h : ¬∃ s < link_count k (label k a % 2) v, link (link_start k (label k a % 2) v + s) 3 = b
      --> ⊢ gram k a b * expansion k (label k a % 2) b (placed k b) v = 0
      rw [(r b hb).2 v (by simpa [linked] using h), mul_zero]
  rw [sum_pairs, sum_pairs] at one
  --> one : 0 ≤ ∑ p ∈ range (blocks * rows * rights), weight (p / rights / rows) (p / rights % rows) (p % rights) * (C.form (C.Q (word (placed (p / rights / rows) (p / rights % rows))))) (C.Q (word (p % rights)))
  have r : ∀ p < products, Rep moments (moment C) (Listed p) (weight (p / rights / rows) (p / rights % rows) (p % rights) *
      C.form (C.Q (word (placed (p / rights / rows) (p / rights % rows)))) (C.Q (word (p % rights)))) fun i => if i < moments then piece i p else 0 := by
    intro p hp
    --> p : ℕ;  hp : p < products
    rw [products] at hp
    --> hp : p < blocks * rows * rights
    have h1 : p / rights < blocks * rows := Nat.div_lt_of_lt_mul (by rwa [mul_comm])
    have hk : p / rights / rows < blocks := Nat.div_lt_of_lt_mul (by rwa [mul_comm])
    have hv := Nat.mod_lt p (Nat.pos_of_lt_mul_left hp)
    --> hv : p % rights < rights
    refine (Rep.smul _ fun h0 => star_product C h2 hN hd (p := p) (pl _ hk _ ?_).1 hv ?_).cast rfl fun i => by simp [piece]
    --> h0 : weight (p / rights / rows) (p / rights % rows) (p % rights) ≠ 0
    --> ⊢ p / rights % rows < size (p / rights / rows)
    · by_contra h; /-> h : ¬p / rights % rows < size (p / rights / rows)  ⊢ False -/ simp [weight, terms, h] at h0
    --> h0 : weight (p / rights / rows) (p / rights % rows) (p % rights) ≠ 0
    --> ⊢ missed (degree …) (placed (p / rights / rows) (p / rights % rows)) (placed (p / rights / rows) (p / rights % rows)) (p % rights) p = 0
    · simpa only [Nat.div_add_mod'] using (mis _ (Nat.mod_lt (p / rights) (Nat.pos_of_lt_mul_left h1)) _ hk _ hv).resolve_left fun h => h0 (by simp [weight, h])
  have two : 0 ≤ ∑ i ∈ range moments, total i * moment C i := by
    have R := Rep.sum fun p hp => (r p hp).loose
    --> R : Rep moments (moment C) (fun x => True) (∑ j ∈ range products, weight (j / rights / rows) (j / rights % rows) (j % rights) * (C.form (C.Q (word (placed (j / rights / rows) (j / rights % rows))))) (C.Q (word (j % rights)))) fun i => ∑ j ∈ range products, if i < moments then piece i j else 0
    refine one.trans_eq (R.1.trans (sum_congr rfl fun i hi => congrArg (· * _) ?_))
    --> i : ℕ;  hi : i ∈ range moments
    --> ⊢ (fun i => ∑ j ∈ range products, if i < moments then piece i j else 0) i = total i
    rw [mem_range] at hi
    --> hi : i < moments
    simp only [hi, if_true]
    --> ⊢ ∑ x ∈ range products, piece i x = total i
    exact (sum_listed (srt i hi) fun p hp h => by simpa only [hi, if_true] using (r p hp).2 i h).symm
  rw [← sum_subset (range_subset_range.2 m6) fun i hi h => by
    --> i : ℕ;  hi : i ∈ range moments;  h : i ∉ range 6  ⊢ total i * moment C i = 0
    rw [mem_range] at hi h
    --> hi : i < moments;  h : ¬i < 6
    rw [(tot i hi).resolve_left (by omega), if_neg (by omega), if_neg (by omega), zero_mul]] at two
  --> two : 0 ≤ ∑ x ∈ range 6, total x * moment C x
  have y : ∀ i < 6, moment C i = C.ω (C.z (if i < 5 then 3 else 2) ^ if i < 5 then i else 2) := fun i hi => by
    --> i : ℕ;  hi : i < 6  ⊢ moment C i = C.ω (C.z (if i < 5 then 3 else 2) ^ if i < 5 then i else 2)
    rw [moment, Multiset.eq_replicate.2 ⟨(card_word _).trans (first i hi).1, fun x hx => by
      --> x : ℕ;  hx : x ∈ word (rights + i)  ⊢ x = ?m.1199
      obtain ⟨n, hn, rfl⟩ := mem_word.1 hx; /-> n : ℕ;  hn : n < degree (rights + i);  hx : letter (rights + i) n ∈ word (rights + i)  ⊢ letter (rights + i) n = ?m.1199 -/ exact (first i hi).2 n hn⟩]
    --> ⊢ C.ω (C.Q (Multiset.replicate (if i < 5 then i else 2) (if i < 5 then 3 else 2))) = …
    congr 1
    --> ⊢ C.Q … = C.z (if i < 5 then 3 else 2) ^ if i < 5 then i else 2
    generalize (if i < 5 then 3 else 2) = j
    --> j : ℕ  ⊢ C.Q (Multiset.replicate (if i < 5 then i else 2) j) = C.z j ^ if i < 5 then i else 2
    induction (if i < 5 then i else 2) with
    --> ⊢ C.Q (Multiset.replicate 0 j) = C.z j ^ 0
    | zero => simp
    --> n : ℕ;  h : C.Q (Multiset.replicate n j) = C.z j ^ n
    --> ⊢ C.Q (Multiset.replicate (n + 1) j) = C.z j ^ (n + 1)
    | succ n h => rw [Multiset.replicate_succ, C.Q_cons, h, C.S_apply, ← pow_succ, ← pow_succ']; /-> ⊢ (1 / 2) • (C.z j ^ (n + 1) + C.z j ^ (n + 1)) = C.z j ^ (n + 1) -/ module
  have t := fun i (h : i < 6) => (tot i (by omega)).resolve_left
  --> t : ∀ i < 6, ¬i = 0 → total i = if i < 5 then unit * w i / ↑i.factorial else if i = 5 then -unit / 2 else 0
  refine le_trans (mul_le_mul_of_nonneg_left (low.trans ?_) N.cast_nonneg) C.energy
  --> ⊢ -total 0 / unit ≤ C.ω ((-1 / 2) • (C.z 2 * C.z 2) + pol w (C.z 3))
  rw [div_le_iff₀ un]
  --> ⊢ -total 0 ≤ C.ω ((-1 / 2) • (C.z 2 * C.z 2) + pol w (C.z 3)) * unit
  simp [sum_range_succ, y, t, pow_succ, C.one, Nat.factorial] at two
  --> two : 0 ≤ total 0 + unit * w 1 * C.ω (C.z 3) + unit * w 2 / 2 * C.ω (C.z 3 * C.z 3) + unit * w 3 / 6 * C.ω (C.z 3 * C.z 3 * C.z 3) + unit * w 4 / 24 * C.ω (C.z 3 * C.z 3 * C.z 3 * C.z 3) + -unit / 2 * C.ω (C.z 2 * C.z 2)
  simp [pol, show w 0 = 0 by simp [w]]
  --> ⊢ -total 0 ≤ (-1 / 2 * C.ω (C.z 2 * C.z 2) + (w 1 * C.ω (C.z 3) + w 2 / 2 * C.ω (C.z 3 * C.z 3) + w 3 / 6 * C.ω (C.z 3 * C.z 3 * C.z 3) + w 4 / 24 * C.ω (C.z 3 * C.z 3 * C.z 3 * C.z 3))) * unit
  linarith

end Sums

lemma spring_eq (r : ℝ) : spring r = r ^ 2 / 2 + alpha * r ^ 3 / 3 + beta * r ^ 4 / 4 := by
  rw [spring, show cubic = alpha by norm_num [cubic, alpha], show quartic = beta by norm_num [quartic, beta]]

lemma temp_potential (N) : (potential (N := N)).HasTemperateGrowth := by
  unfold potential spring; simp only [div_eq_mul_inv]; /-> ⊢ Function.HasTemperateGrowth fun x => ∑ x_1, ((x ((finRotate N) x_1) - x x_1) ^ 2 * 2⁻¹ + cubic * (x ((finRotate N) x_1) - x x_1) ^ 3 * 3⁻¹ + quartic * (x ((finRotate N) x_1) - x x_1) ^ 4 * 4⁻¹) -/ fun_prop

lemma Space.energy_eq {V : Type} [NormedAddCommGroup V] [InnerProductSpace ℝ V] {N} (S : Space V N) (v : V) :
    kinetic (S.e v) + ∫ x, potential x * S.e v x ^ 2 = 1 / 2 * ∑ i, ⟪S.der i v, S.der i v⟫ + ⟪v, S.mul potential v⟫ := by
  simp only [S.inner, kinetic]
  --> ⊢ (1 / 2 * ∫ (x : Fin N → ℝ), ∑ i, (fderiv ℝ (⇑(S.e v)) x) (Pi.single i 1) ^ 2) + … = (1 / 2 * ∑ x, ∫ (x_1 : Fin N → ℝ), (S.e ((S.der x) v)) x_1 * (S.e ((S.der x) v)) x_1) + ∫ (x : Fin N → ℝ), (S.e v) x * (S.e ((S.mul potential) v)) x
  rw [← integral_finsetSum _ fun _ _ => S.int _ _]
  --> ⊢ … = (1 / 2 * ∫ (a : Fin N → ℝ), ∑ i, (S.e ((S.der i) v)) a * (S.e ((S.der i) v)) a) + …
  simp only [S.der_apply, S.mul_apply (temp_potential N), sq, mul_left_comm]

theorem lower_bound (F : Facts) {b : ℝ} (hb : b ≤ lower) : Claim b := by
  obtain ⟨s0, f0, f4, f2, f3⟩ := F.1
  --> s0 : 0 < slack;  f0 : 0 < force 4;  f4 : force 4 ≤ beta;  f2 : force 2 ≤ 1
  --> f3 : 2 * (alpha - force 3) ^ 2 ≤ 9 * (1 - force 2) * (beta - force 4)
  have below : ∀ r : ℝ, pol w r ≤ spring r + force 1 * r := fun r => by
    --> r : ℝ  ⊢ pol w r ≤ spring r + force 1 * r
    have : 0 ≤ (1 - force 2) / 2 + (alpha - force 3) / 3 * r + (beta - force 4) / 4 * r ^ 2 := by
      have := abs_le_of_sq_le_sq' (a := (alpha - force 3) / 3 * r) (b := (1 - force 2) / 2 + (beta - force 4) / 4 * r ^ 2)
        (by linarith [mul_le_mul_of_nonneg_right f3 (sq_nonneg r), sq_nonneg ((1 - force 2) / 2 - (beta - force 4) / 4 * r ^ 2)])
        (by linarith [mul_le_mul_of_nonneg_right f4 (sq_nonneg r)])
      --> this : -((1 - force 2) / 2 + (beta - force 4) / 4 * r ^ 2) ≤ (alpha - force 3) / 3 * r ∧ (alpha - force 3) / 3 * r ≤ (1 - force 2) / 2 + (beta - force 4) / 4 * r ^ 2
      linarith [this.1]
    simp [pol, w, spring_eq]; /-> ⊢ force 1 * r + force 2 / 2 * (r * r) + 2 * force 3 / 6 * (r * r * r) + 6 * force 4 / 24 * (r * r * r * r) ≤ r ^ 2 / 2 + alpha * r ^ 3 / 3 + beta * r ^ 4 / 4 + force 1 * r -/ linarith [mul_nonneg this (sq_nonneg r)]
  obtain ⟨M, hM, hγ⟩ := ((Filter.eventually_gt_atTop 0).and ((Filter.eventually_all_finset (range blocks)).2 fun k _ =>
    show ∀ᶠ M : ℕ in Filter.atTop, Real.pi * Numerics.push k 0 < 4 * Numerics.constant k → Real.pi * (M + 2 * reach) * Numerics.push k 0 ≤ 4 * M * Numerics.constant k from
      (tendsto_natCast_atTop_atTop.eventually_ge_atTop (Real.pi * 2 * reach * Numerics.push k 0 / (4 * Numerics.constant k - Real.pi * Numerics.push k 0))).mono
        fun M h g => by rw [div_le_iff₀ (sub_pos.2 g)] at h; linarith)).exists
  --> M : ℕ;  hM : 0 < M
  --> hγ : ∀ i ∈ range blocks, Real.pi * push i 0 < 4 * constant i → Real.pi * (↑M + 2 * ↑reach) * push i 0 ≤ 4 * ↑M * constant i
  filter_upwards [Filter.eventually_ge_atTop sites, Filter.eventually_ge_atTop (M + 3 * reach + 2)] with N hN big ψ ⟨smooth, compact, norm⟩
  --> N : ℕ;  hN : sites ≤ N;  big : M + 3 * reach + 2 ≤ N;  ψ : (Fin N → ℝ) → ℝ
  --> smooth : ContDiff ℝ (↑⊤) ψ;  compact : HasCompactSupport ψ;  norm : ∫ (x : Fin N → ℝ), ψ x ^ 2 = 1
  --> ⊢ ↑N * b ≤ kinetic ψ + ∫ (x : Fin N → ℝ), potential x * ψ x ^ 2
  have : NeZero N := ⟨by omega⟩
  obtain ⟨V, _, _, ⟨S⟩⟩ := exists_space N
  --> V : Type;  w✝¹ : NormedAddCommGroup V;  w✝ : InnerProductSpace ℝ V;  S : Space V N
  obtain ⟨A, _, _, _, _, W, hx, hd⟩ := S.exists_weyl
  --> A : Type;  w✝³ : Ring A;  w✝² : Algebra ℝ A;  w✝¹ : StarRing A;  w✝ : StarModule ℝ A
  --> W : Weyl A V (Fin N);  hx : ∀ (i : Fin N), W.π (W.x i) = S.mul fun x => x i
  --> hd : ∀ (i : Fin N), W.π (W.d i) = S.der i
  obtain ⟨v, rfl⟩ : ∃ v, ⇑(S.e v) = ψ := ⟨S.e.symm (compact.toSchwartzMap smooth), by rw [LinearEquiv.apply_symm_apply]; /-> ⊢ ⇑(compact.toSchwartzMap smooth) = ψ -/ rfl⟩
  --> ⊢ ↑N * b ≤ kinetic ⇑(S.e v) + ∫ (x : Fin N → ℝ), potential x * (S.e v) x ^ 2
  have h1 : ‖v‖ = 1 := by rw [norm_eq_sqrt_real_inner, S.inner]; /-> ⊢ √(∫ (x : Fin N → ℝ), (S.e v) x * (S.e v) x) = 1 -/ simpa [sq] using norm
  refine (mul_le_mul_of_nonneg_left hb N.cast_nonneg).trans (le_of_forall_pos_le_add fun ε hε => ?_)
  --> ε : ℝ;  hε : 0 < ε
  --> ⊢ ↑N * lower ≤ (kinetic ⇑(S.e v) + ∫ (x : Fin N → ℝ), potential x * (S.e v) x ^ 2) + ε
  obtain ⟨L⟩ := W.exists_loop S hx hd (w := w) (by simpa [w] using f0) (lt_min s0 hε) v h1 le_rfl
  --> L : Loop A (⇑(finRotate N)) w (min slack ε) (⟪v, (W.π (ham w W.p (W.r 0))) v⟫ + min slack ε)
  obtain ⟨L, hL⟩ := L.average
  --> L : Loop (ZMod N × Bool → A) (fun i => i + 1) w (min slack ε) (⟪v, (W.π (ham w W.p (W.r 0))) v⟫ + min slack ε)
  --> hL : L.Symmetric
  obtain ⟨C⟩ := L.unroll hL
  --> C : Chain (ZMod N × Bool → A) N w (min slack ε) (⟪v, (W.π (ham w W.p (W.r 0))) v⟫ + min slack ε)
  refine (certificate C hN F (min_le_left _ _) hM big hγ).trans (add_le_add ?_ (min_le_right _ _))
  --> ⊢ ⟪v, (W.π (ham w W.p (W.r 0))) v⟫ ≤ kinetic ⇑(S.e v) + ∫ (x : Fin N → ℝ), potential x * (S.e v) x ^ 2
  rw [S.energy_eq, W.form, sum_add_distrib, ← mul_sum, ← inner_sum]
  --> ⊢ 1 / 2 * ∑ i, ⟪(W.π (W.p i)) v, (W.π (W.p i)) v⟫ + ⟪v, ∑ i, (W.π (pol w (W.r 0 i))) v⟫ ≤ 1 / 2 * ∑ i, ⟪(S.der i) v, (S.der i) v⟫ + ⟪v, (S.mul potential) v⟫
  refine add_le_add (mul_le_mul_of_nonneg_left ?_ (by norm_num)) ?_
  --> ⊢ ∑ i, ⟪(W.π (W.p i)) v, (W.π (W.p i)) v⟫ ≤ ∑ i, ⟪(S.der i) v, (S.der i) v⟫
  · simpa [Weyl.p, hd] using Weyl.centre_le fun i => S.der i v
  --> ⊢ ⟪v, ∑ i, (W.π (pol w (W.r 0 i))) v⟫ ≤ ⟪v, (S.mul potential) v⟫
  · rw [S.inner, S.inner]
    --> ⊢ ∫ (x : Fin N → ℝ), (S.e v) x * (S.e (∑ i, (W.π (pol w (W.r 0 i))) v)) x ≤ ∫ (x : Fin N → ℝ), (S.e v) x * (S.e ((S.mul potential) v)) x
    refine integral_mono (S.int _ _) (S.int _ _) fun x => ?_
    --> x : Fin N → ℝ
    --> ⊢ (S.e v) x * (S.e (∑ i, (W.π (pol w (W.r 0 i))) v)) x ≤ (S.e v) x * (S.e ((S.mul potential) v)) x
    have : ∑ i, pol w (x (finRotate N i) - x i) ≤ potential x := (sum_le_sum fun i _ => below _).trans_eq (by
      --> ⊢ ∑ i, (spring (x ((finRotate N) i) - x i) + force 1 * (x ((finRotate N) i) - x i)) = potential x
      rw [sum_add_distrib, ← mul_sum, sum_sub_distrib, Equiv.sum_comp (finRotate N) x, sub_self, mul_zero, add_zero, potential])
    simp [-finRotate_apply, W.pol_apply S (W.r_apply S hx 0 _), S.mul_apply (temp_potential N), ← sum_mul]
    --> ⊢ (S.e v) x * ((∑ i, pol w (x ((finRotate N) i) - x i)) * (S.e v) x) ≤ (S.e v) x * (potential x * (S.e v) x)
    linarith [mul_le_mul_of_nonneg_right this (sq_nonneg (S.e v x))]

end FPUT
end

/-! # Matrix product states over Hermite functions -/
noncomputable section
namespace FPUT
open Finset MeasureTheory
open scoped RealInnerProductSpace
set_option maxHeartbeats 1000000

/-- The matrix of `(p a* + q a) ^ k`. -/
def lad (p q : ℝ) : ℕ → ℕ → ℕ → ℝ
  | 0, s, t => if s = t then 1 else 0
  | k + 1, s, t => p * √(t + 1) * lad p q k s (t + 1) + q * √t * lad p q k s (t - 1)

structure Mode (V : Type) [NormedAddCommGroup V] [InnerProductSpace ℝ V] where
  a : Module.End ℝ V
  c : Module.End ℝ V
  adj : ∀ u v, ⟪c u, v⟫ = ⟪u, a v⟫
  ccr : ∀ v, a (c v) = c (a v) + v

variable {V : Type} [NormedAddCommGroup V] [InnerProductSpace ℝ V]

namespace Mode
variable (m : Mode V)

def h : ℕ → Module.End ℝ V
  | 0 => 1
  | s + 1 => (√(s + 1))⁻¹ • (m.c * h s)

lemma c_h (s u) : m.c (m.h s u) = √(s + 1) • m.h (s + 1) u := by
  rw [h, LinearMap.smul_apply, smul_inv_smul₀ (by positivity)]; /-> ⊢ m.c ((m.h s) u) = (m.c * m.h s) u -/ rfl

lemma a_h {u} (hu : m.a u = 0) (s : ℕ) : m.a (m.h s u) = √s • m.h (s - 1) u := by
  induction s with
  --> ⊢ m.a ((m.h 0) u) = √↑0 • (m.h (0 - 1)) u
  | zero => simpa [h] using hu
  | succ s ih =>
    --> ih : m.a ((m.h s) u) = √↑s • (m.h (s - 1)) u
    --> ⊢ m.a ((m.h (s + 1)) u) = √↑(s + 1) • (m.h (s + 1 - 1)) u
    have : m.c (m.a (m.h s u)) = (s : ℝ) • m.h s u := by
      rw [ih, map_smul, c_h, smul_smul]
      --> ⊢ (√↑s * √(↑(s - 1) + 1)) • (m.h (s - 1 + 1)) u = ↑s • (m.h s) u
      rcases s with _ | s
      --> ih : m.a ((m.h 0) u) = √↑0 • (m.h (0 - 1)) u
      --> ⊢ (√↑0 * √(↑(0 - 1) + 1)) • (m.h (0 - 1 + 1)) u = ↑0 • (m.h 0) u
      · simp
      --> ih : m.a ((m.h (s + 1)) u) = √↑(s + 1) • (m.h (s + 1 - 1)) u
      --> ⊢ (√↑(s + 1) * √(↑(s + 1 - 1) + 1)) • (m.h (s + 1 - 1 + 1)) u = ↑(s + 1) • (m.h (s + 1)) u
      · simp [Real.mul_self_sqrt (show (0 : ℝ) ≤ s + 1 by positivity)]
    rw [h, LinearMap.smul_apply, map_smul, Module.End.mul_apply, m.ccr, this, Nat.add_sub_cancel, ← Real.div_sqrt (x := (s + 1 : ℕ))]
    --> ⊢ (√(↑s + 1))⁻¹ • (↑s • (m.h s) u + (m.h s) u) = (↑(s + 1) / √↑(s + 1)) • (m.h s) u
    push_cast; /-> ⊢ (√(↑s + 1))⁻¹ • (↑s • (m.h s) u + (m.h s) u) = ((↑s + 1) / √(↑s + 1)) • (m.h s) u -/ module

/-- `P` acts on this mode alone, with the matrix `M`. -/
def Has (P : Module.End ℝ V) (M : ℕ → ℕ → ℝ) : Prop := ∀ u v, m.a u = 0 → m.a v = 0 → ∀ s t, ⟪m.h s u, P (m.h t v)⟫ = M s t * ⟪u, v⟫

lemma has_pow (p q k) : m.Has ((p • m.c + q • m.a) ^ k) (lad p q k) := by
  intro u v hu hv
  --> u v : V;  hu : m.a u = 0;  hv : m.a v = 0
  --> ⊢ ∀ (s t : ℕ), ⟪(m.h s) u, ((p • m.c + q • m.a) ^ k) ((m.h t) v)⟫ = lad p q k s t * ⟪u, v⟫
  induction k with
  | zero =>
    --> ⊢ ∀ (s t : ℕ), ⟪(m.h s) u, ((p • m.c + q • m.a) ^ 0) ((m.h t) v)⟫ = lad p q 0 s t * ⟪u, v⟫
    simp only [pow_zero, Module.End.one_apply, lad]
    --> ⊢ ∀ (s t : ℕ), ⟪(m.h s) u, (m.h t) v⟫ = (if s = t then 1 else 0) * ⟪u, v⟫
    intro s
    --> s : ℕ  ⊢ ∀ (t : ℕ), ⟪(m.h s) u, (m.h t) v⟫ = (if s = t then 1 else 0) * ⟪u, v⟫
    induction s with
    | zero =>
      --> ⊢ ∀ (t : ℕ), ⟪(m.h 0) u, (m.h t) v⟫ = (if 0 = t then 1 else 0) * ⟪u, v⟫
      rintro (_ | t)
      --> ⊢ ⟪(m.h 0) u, (m.h 0) v⟫ = (if 0 = 0 then 1 else 0) * ⟪u, v⟫
      · simp [h]
      --> t : ℕ  ⊢ ⟪(m.h 0) u, (m.h (t + 1)) v⟫ = (if 0 = t + 1 then 1 else 0) * ⟪u, v⟫
      · rw [real_inner_comm]; /-> ⊢ ⟪(m.h (t + 1)) v, (m.h 0) u⟫ = (if 0 = t + 1 then 1 else 0) * ⟪u, v⟫ -/ simp [h, inner_smul_left, m.adj, hu]
    | succ s ih =>
      --> ih : ∀ (t : ℕ), ⟪(m.h s) u, (m.h t) v⟫ = (if s = t then 1 else 0) * ⟪u, v⟫
      --> ⊢ ∀ (t : ℕ), ⟪(m.h (s + 1)) u, (m.h t) v⟫ = (if s + 1 = t then 1 else 0) * ⟪u, v⟫
      intro t
      --> t : ℕ
      rw [h, LinearMap.smul_apply, real_inner_smul_left, Module.End.mul_apply, m.adj, m.a_h hv, real_inner_smul_right, ih]
      --> ⊢ (√(↑s + 1))⁻¹ * (√↑t * ((if s = t - 1 then 1 else 0) * ⟪u, v⟫)) = (if s + 1 = t then 1 else 0) * ⟪u, v⟫
      rcases t with _ | t
      --> ⊢ (√(↑s + 1))⁻¹ * (√↑0 * ((if s = 0 - 1 then 1 else 0) * ⟪u, v⟫)) = (if s + 1 = 0 then 1 else 0) * ⟪u, v⟫
      · simp
      --> ⊢ (√(↑s + 1))⁻¹ * (√↑(t + 1) * ((if s = t + 1 - 1 then 1 else 0) * ⟪u, v⟫)) = (if s + 1 = t + 1 then 1 else 0) * ⟪u, v⟫
      · by_cases e : s = t <;> simp [e]; /-> e : s = t  ⊢ (√(↑t + 1))⁻¹ * (√(↑t + 1) * ⟪u, v⟫) = ⟪u, v⟫ -/ field_simp
  | succ k ih =>
    --> ih : ∀ (s t : ℕ), ⟪(m.h s) u, ((p • m.c + q • m.a) ^ k) ((m.h t) v)⟫ = lad p q k s t * ⟪u, v⟫
    --> ⊢ ∀ (s t : ℕ), ⟪(m.h s) u, ((p • m.c + q • m.a) ^ (k + 1)) ((m.h t) v)⟫ = lad p q (k + 1) s t * ⟪u, v⟫
    intro s t
    --> s t : ℕ
    rw [pow_succ, Module.End.mul_apply]
    --> ⊢ ⟪(m.h s) u, ((p • m.c + q • m.a) ^ k) ((p • m.c + q • m.a) ((m.h t) v))⟫ = lad p q (k + 1) s t * ⟪u, v⟫
    simp only [LinearMap.add_apply, LinearMap.smul_apply, c_h, m.a_h hv, map_add, map_smul, inner_add_right, real_inner_smul_right, ih, lad]
    --> ⊢ p * (√(↑t + 1) * (lad p q k s (t + 1) * ⟪u, v⟫)) + q * (√↑t * (lad p q k s (t - 1) * ⟪u, v⟫)) = (p * √(↑t + 1) * lad p q k s (t + 1) + q * √↑t * lad p q k s (t - 1)) * ⟪u, v⟫
    ring

variable {m}

lemma Has.add {P Q M K} (h : m.Has P M) (k : m.Has Q K) : m.Has (P + Q) fun s t => M s t + K s t := fun u v a b s t => by
  --> ⊢ ⟪(m.h s) u, (P + Q) ((m.h t) v)⟫ = (fun s t => M s t + K s t) s t * ⟪u, v⟫
  simp [inner_add_right, h u v a b, k u v a b, add_mul]

lemma Has.smul {P M} (h : m.Has P M) (x : ℝ) : m.Has (x • P) fun s t => x * M s t := fun u v a b s t => by
  --> ⊢ ⟪(m.h s) u, (x • P) ((m.h t) v)⟫ = (fun s t => x * M s t) s t * ⟪u, v⟫
  simp [inner_smul_right, h u v a b, mul_assoc]

lemma Has.sum {P : ℕ → Module.End ℝ V} {M : ℕ → ℕ → ℕ → ℝ} (h : ∀ l, m.Has (P l) (M l)) (n) :
    m.Has (∑ l ∈ range n, P l) fun s t => ∑ l ∈ range n, M l s t := fun u v a b s t => by
  --> ⊢ ⟪(m.h s) u, (∑ l ∈ range n, P l) ((m.h t) v)⟫ = (fun s t => ∑ l ∈ range n, M l s t) s t * ⟪u, v⟫
  simp [inner_sum, h _ u v a b, sum_mul]

variable (m)

def free : Subalgebra ℝ (Module.End ℝ V) := Subalgebra.centralizer ℝ {m.a, m.c}

lemma mem_free {O} : O ∈ m.free ↔ (∀ v, m.a (O v) = O (m.a v)) ∧ ∀ v, m.c (O v) = O (m.c v) := by
  simp [free, Subalgebra.mem_centralizer_iff]; /-> ⊢ m.a * O = O * m.a ∧ m.c * O = O * m.c ↔ (∀ (v : V), m.a (O v) = O (m.a v)) ∧ ∀ (v : V), m.c (O v) = O (m.c v) -/ simp [LinearMap.ext_iff]

lemma free_h {O} (hO : O ∈ m.free) (s u) : O (m.h s u) = m.h s (O u) := by
  induction s with
  --> ⊢ O ((m.h 0) u) = (m.h 0) (O u)
  | zero => rfl
  --> ih : O ((m.h s) u) = (m.h s) (O u)  ⊢ O ((m.h (s + 1)) u) = (m.h (s + 1)) (O u)
  | succ s ih => simp [h, ← (m.mem_free.1 hO).2, ih]

end Mode

structure Tensor where
  d : ℕ
  D : ℕ
  A : ℕ → ℕ → ℕ → ℝ
  iso : ∀ b < D, ∀ c < D, ∑ s ∈ range d, ∑ a ∈ range D, A b s a * A c s a = if b = c then 1 else 0

def couple (α β : ℝ) (k l : ℕ) : ℝ :=
  if k = 3 then (if l = 0 then 1 else 0) else (-1) ^ (k + 1) * ((k + 1 + l).choose l : ℝ) *
    (if k + l = 1 then 1 / 2 else if k + l = 2 then α / 3 else if k + l = 3 then β / 4 else 0)

def alone (α β σ : ℝ) (s t : ℕ) : ℝ :=
  -1 / 2 * lad (-1 / (2 * σ)) (1 / (2 * σ)) 2 s t + 1 / 2 * lad σ σ 2 s t + α / 3 * lad σ σ 3 s t + β / 4 * lad σ σ 4 s t

namespace Tensor
variable (T : Tensor) (α β σ : ℝ)

def one (M : ℕ → ℕ → ℝ) (b c : ℕ) : ℝ := ∑ s ∈ range T.d, ∑ a ∈ range T.D, T.A b s a * ∑ t ∈ range T.d, M s t * T.A c t a

def two (M X : ℕ → ℕ → ℝ) (b c : ℕ) : ℝ :=
  ∑ s ∈ range T.d, ∑ a ∈ range T.D, T.A b s a * ∑ t ∈ range T.d, M s t * ∑ a' ∈ range T.D, X a a' * T.A c t a'

/-- The matrix of the energy after one more atom, from those of the energy and of the last displacement's powers. -/
def grow (G : ℕ → ℕ → ℝ) (e : ℕ → ℕ → ℕ → ℝ) (b c : ℕ) : ℝ :=
  T.one (alone α β σ) b c + ∑ k ∈ range 4, T.two (fun s t => ∑ l ∈ range 4, couple α β k l * lad σ σ l s t)
    (fun a a' => if k = 3 then G a a' + β / 4 * e k a a' else e k a a') b c

def edges (n k : ℕ) : ℕ → ℕ → ℝ := if n = 0 then lad σ σ (k + 1) else T.one (lad σ σ (k + 1))

def energies (C : ℝ) : ℕ → ℕ → ℕ → ℝ
  | 0 => fun s t => -1 / 2 * lad (-1 / (2 * σ)) (1 / (2 * σ)) 2 s t + C * lad σ σ 4 s t
  | n + 1 => T.grow α β σ (energies C n) (T.edges σ n)

def qf (M : ℕ → ℕ → ℝ) (y : ℕ → ℝ) : ℝ := ∑ b ∈ range T.D, ∑ c ∈ range T.D, y b * M b c * y c

lemma qf_congr {M K : ℕ → ℕ → ℝ} (h : ∀ b < T.D, ∀ c < T.D, M b c = K b c) (y) : T.qf M y = T.qf K y :=
  sum_congr rfl fun b hb => sum_congr rfl fun c hc => by rw [h b (mem_range.1 hb) c (mem_range.1 hc)]

def pass (X : ℕ → ℕ → ℝ) (b c : ℕ) : ℝ := ∑ s ∈ range T.d, ∑ a ∈ range T.D, ∑ a' ∈ range T.D, T.A b s a * X a a' * T.A c s a'

lemma qf_pass (X y) : T.qf (T.pass X) y = ∑ s ∈ range T.d, T.qf X fun a => ∑ b ∈ range T.D, y b * T.A b s a := by
  simp only [qf, pass, mul_assoc, sum_mul]
  --> ⊢ ∑ x ∈ range T.D, ∑ x_1 ∈ range T.D, y x * ∑ x_2 ∈ range T.d, ∑ x_3 ∈ range T.D, ∑ x_4 ∈ range T.D, T.A x x_2 x_3 * (X x_3 x_4 * (T.A x_1 x_2 x_4 * y x_1)) = ∑ s ∈ range T.d, ∑ x ∈ range T.D, ∑ x_1 ∈ range T.D, ∑ x_2 ∈ range T.D, y x_2 * (T.A x_2 s x * (X x x_1 * ∑ b ∈ range T.D, y b * T.A b s x_1))
  simp only [mul_sum]
  --> ⊢ ∑ x ∈ range T.D, ∑ x_1 ∈ range T.D, ∑ x_2 ∈ range T.d, ∑ x_3 ∈ range T.D, ∑ i ∈ range T.D, y x * (T.A x x_2 x_3 * (X x_3 i * (T.A x_1 x_2 i * y x_1))) = ∑ x ∈ range T.d, ∑ x_1 ∈ range T.D, ∑ x_2 ∈ range T.D, ∑ x_3 ∈ range T.D, ∑ i ∈ range T.D, y x_3 * (T.A x_3 x x_1 * (X x_1 x_2 * (y i * T.A i x x_2)))
  simp only [← sum_product']
  --> ⊢ ∑ x ∈ range T.D ×ˢ range T.D ×ˢ range T.d ×ˢ range T.D ×ˢ range T.D, y x.1 * (T.A x.1 x.2.2.1 x.2.2.2.1 * (X x.2.2.2.1 x.2.2.2.2 * (T.A x.2.1 x.2.2.1 x.2.2.2.2 * y x.2.1))) = ∑ x ∈ range T.d ×ˢ range T.D ×ˢ range T.D ×ˢ range T.D ×ˢ range T.D, y x.2.2.2.1 * (T.A x.2.2.2.1 x.1 x.2.1 * (X x.2.1 x.2.2.1 * (y x.2.2.2.2 * T.A x.2.2.2.2 x.1 x.2.2.1)))
  refine sum_nbij' (fun (b, c, s, a, a') => (s, a, a', b, c)) (fun (s, a, a', b, c) => (b, c, s, a, a')) ?_ ?_ ?_ ?_ ?_
  --> ⊢ ∀ a ∈ …, (match a with | (b, c, s, a, a') => (s, a, a', b, c)) ∈ …
  all_goals rintro ⟨_, _, _, _, _⟩ h
  --> fst✝³ fst✝² fst✝¹ fst✝ snd✝ : ℕ
  --> h : (fst✝³, fst✝², fst✝¹, fst✝, snd✝) ∈ range T.D ×ˢ range T.D ×ˢ range T.d ×ˢ range T.D ×ˢ range T.D
  --> ⊢ (match (fst✝³, fst✝², fst✝¹, fst✝, snd✝) with | (b, c, s, a, a') => (s, a, a', b, c)) ∈ …
  · simp_all
  --> fst✝³ fst✝² fst✝¹ fst✝ snd✝ : ℕ
  --> h : (fst✝³, fst✝², fst✝¹, fst✝, snd✝) ∈ range T.d ×ˢ range T.D ×ˢ range T.D ×ˢ range T.D ×ˢ range T.D
  --> ⊢ (match (fst✝³, fst✝², fst✝¹, fst✝, snd✝) with | (s, a, a', b, c) => (b, c, s, a, a')) ∈ …
  · simp_all
  --> fst✝³ fst✝² fst✝¹ fst✝ snd✝ : ℕ
  --> h : (fst✝³, fst✝², fst✝¹, fst✝, snd✝) ∈ range T.D ×ˢ range T.D ×ˢ range T.d ×ˢ range T.D ×ˢ range T.D
  --> ⊢ (match match (fst✝³, fst✝², fst✝¹, fst✝, snd✝) with | (b, c, s, a, a') => (s, a, a', b, c) with | (s, a, a', b, c) => (b, c, s, a, a')) = (fst✝³, fst✝², fst✝¹, fst✝, snd✝)
  · rfl
  --> fst✝³ fst✝² fst✝¹ fst✝ snd✝ : ℕ
  --> h : (fst✝³, fst✝², fst✝¹, fst✝, snd✝) ∈ range T.d ×ˢ range T.D ×ˢ range T.D ×ˢ range T.D ×ˢ range T.D
  --> ⊢ (match match (fst✝³, fst✝², fst✝¹, fst✝, snd✝) with | (s, a, a', b, c) => (b, c, s, a, a') with | (b, c, s, a, a') => (s, a, a', b, c)) = (fst✝³, fst✝², fst✝¹, fst✝, snd✝)
  · rfl
  --> fst✝³ fst✝² fst✝¹ fst✝ snd✝ : ℕ
  --> h : (fst✝³, fst✝², fst✝¹, fst✝, snd✝) ∈ range T.D ×ˢ range T.D ×ˢ range T.d ×ˢ range T.D ×ˢ range T.D
  --> ⊢ (long)
  · dsimp only; /-> ⊢ y fst✝³ * (T.A fst✝³ fst✝¹ fst✝ * (X fst✝ snd✝ * (T.A fst✝² fst✝¹ snd✝ * y fst✝²))) = y fst✝³ * (T.A fst✝³ fst✝¹ fst✝ * (X fst✝ snd✝ * (y fst✝² * T.A fst✝² fst✝¹ snd✝))) -/ ring

lemma grow_eq (G e b c) : T.grow α β σ G e b c = T.grow α β σ 0 e b c + T.pass G b c := by
  have : ∀ X, T.two (fun s t => ∑ l ∈ range 4, couple α β 3 l * lad σ σ l s t) X b c = T.pass X b c := fun X =>
    sum_congr rfl fun s hs => sum_congr rfl fun a _ => by simp [couple, lad, mem_range.1 hs]; /-> X : ℕ → ℕ → ℝ;  s : ℕ;  hs : s ∈ range T.d;  a : ℕ;  x✝ : a ∈ range T.D  ⊢ T.A b s a * ∑ a' ∈ range T.D, X a a' * T.A c s a' = ∑ a' ∈ range T.D, T.A b s a * X a a' * T.A c s a' -/ simp only [mul_sum, mul_assoc]
  simp only [grow]
  --> ⊢ T.one (alone α β σ) b c + ∑ k ∈ range 4, T.two (fun s t => ∑ l ∈ range 4, couple α β k l * lad σ σ l s t) (fun a a' => if k = 3 then G a a' + β / 4 * e k a a' else e k a a') b c = T.one (alone α β σ) b c + ∑ k ∈ range 4, T.two (fun s t => ∑ l ∈ range 4, couple α β k l * lad σ σ l s t) (fun a a' => if k = 3 then 0 a a' + β / 4 * e k a a' else e k a a') b c + T.pass G b c
  rw [sum_range_succ, sum_range_succ (n := 3), this, this]
  simp [sum_range_succ (n := 2), sum_range_succ (n := 1), pass, mul_add, add_mul, sum_add_distrib]; ring

lemma energies_le (h0 : 0 < T.D) (K : ℕ → ℕ → ℝ) (g C : ℝ)
    (h : ∀ y, 0 ≤ T.qf (fun b c => K b c + (if b = c then g else 0) - T.grow α β σ K (T.edges σ 1) b c) y) :
    ∃ B, ∀ n, T.energies α β σ C (n + 1) 0 0 ≤ n * g + B := by
  obtain ⟨B, hB⟩ : ∃ B, ∀ y, 0 ≤ T.qf (fun b c => (K b c - T.energies α β σ C 1 b c) + if b = c then B else 0) y := by
    generalize hM : (fun b c => K b c - T.energies α β σ C 1 b c) = M
    --> M : ℕ → ℕ → ℝ;  hM : (fun b c => K b c - T.energies α β σ C 1 b c) = M
    simp only [show ∀ b c, K b c - T.energies α β σ C 1 b c = M b c from congrFun₂ hM]
    --> ⊢ ∃ B, ∀ (y : ℕ → ℝ), 0 ≤ T.qf (fun b c => M b c + if b = c then B else 0) y
    refine ⟨∑ b ∈ range T.D, ∑ c ∈ range T.D, |M b c|, fun y => ?_⟩
    --> y : ℕ → ℝ
    --> ⊢ 0 ≤ T.qf (fun b c => M b c + if b = c then ∑ b ∈ range T.D, ∑ c ∈ range T.D, |M b c| else 0) y
    have e : ∀ B, T.qf (fun b c => M b c + if b = c then B else 0) y = T.qf M y + B * ∑ a ∈ range T.D, y a ^ 2 := fun B => by
      --> B : ℝ  ⊢ T.qf (fun b c => M b c + if b = c then B else 0) y = T.qf M y + B * ∑ a ∈ range T.D, y a ^ 2
      simp only [qf, mul_sum, ← sum_add_distrib]
      --> ⊢ ∑ x ∈ range T.D, ∑ x_1 ∈ range T.D, y x * (M x x_1 + if x = x_1 then B else 0) * y x_1 = ∑ x ∈ range T.D, (∑ c ∈ range T.D, y x * M x c * y c + B * y x ^ 2)
      exact sum_congr rfl fun b hb => by simp [mul_add, add_mul, sum_add_distrib, mem_range.1 hb]; /-> b : ℕ;  hb : b ∈ range T.D  ⊢ y b * B * y b = B * y b ^ 2 -/ ring
    have l : ∀ b ∈ range T.D, y b ^ 2 ≤ ∑ a ∈ range T.D, y a ^ 2 := fun b => single_le_sum (f := fun a => y a ^ 2) fun _ _ => sq_nonneg _
    rw [e]
    --> ⊢ 0 ≤ T.qf M y + (∑ b ∈ range T.D, ∑ c ∈ range T.D, |M b c|) * ∑ a ∈ range T.D, y a ^ 2
    generalize ∑ a ∈ range T.D, y a ^ 2 = Y at l
    --> Y : ℝ;  l : ∀ b ∈ range T.D, y b ^ 2 ≤ Y
    --> ⊢ 0 ≤ T.qf M y + (∑ b ∈ range T.D, ∑ c ∈ range T.D, |M b c|) * Y
    simp only [qf, sum_mul, ← sum_add_distrib]
    --> ⊢ 0 ≤ ∑ x ∈ range T.D, ∑ x_1 ∈ range T.D, (y x * M x x_1 * y x_1 + |M x x_1| * Y)
    refine sum_nonneg fun b hb => sum_nonneg fun c hc => ?_
    --> b : ℕ;  hb : b ∈ range T.D;  c : ℕ;  hc : c ∈ range T.D  ⊢ 0 ≤ y b * M b c * y c + |M b c| * Y
    have : |y b * y c| ≤ Y := abs_le.2 ⟨by nlinarith [l b hb, l c hc, sq_nonneg (y b + y c)], by nlinarith [l b hb, l c hc, sq_nonneg (y b - y c)]⟩
    have := mul_le_mul_of_nonneg_left this (abs_nonneg (M b c))
    --> this : |M b c| * |y b * y c| ≤ |M b c| * Y
    rw [← abs_mul] at this; /-> this : |M b c * (y b * y c)| ≤ |M b c| * Y -/ linarith [(abs_le.1 this).1]
  have : ∀ (n : ℕ) y, 0 ≤ T.qf (fun b c => (K b c - T.energies α β σ C (n + 1) b c) + if b = c then n * g + B else 0) y := by
    intro n
    --> n : ℕ  ⊢ ∀ (y : ℕ → ℝ), …
    induction n with
    --> ⊢ ∀ (y : ℕ → ℝ), 0 ≤ T.qf (fun b c => K b c - T.energies α β σ C (0 + 1) b c + if b = c then ↑0 * g + B else 0) y
    | zero => simpa using hB
    | succ n ih =>
      --> ih : ∀ (y : ℕ → ℝ), 0 ≤ T.qf (fun b c => K b c - T.energies α β σ C (n + 1) b c + if b = c then ↑n * g + B else 0) y
      --> ⊢ ∀ (y : ℕ → ℝ), 0 ≤ T.qf (fun b c => K b c - T.energies α β σ C (n + 1 + 1) b c + if b = c then ↑(n + 1) * g + B else 0) y
      intro y
      --> y : ℕ → ℝ
      refine (add_nonneg (h y) ((sum_nonneg fun s _ => ih _).trans_eq (T.qf_pass _ y).symm)).trans_eq ?_
      --> ⊢ T.qf (fun b c => (K b c + if b = c then g else 0) - T.grow α β σ K (T.edges σ 1) b c) y + T.qf (T.pass fun b c => K b c - T.energies α β σ C (n + 1) b c + if b = c then ↑n * g + B else 0) y = …
      simp only [qf, ← sum_add_distrib, ← add_mul, ← mul_add]
      --> ⊢ ∑ x ∈ range T.D, ∑ x_1 ∈ range T.D, y x * ((K x x_1 + if x = x_1 then g else 0) - T.grow α β σ K (T.edges σ 1) x x_1 + T.pass (fun b c => …) x x_1) * y x_1 = ∑ x ∈ range T.D, ∑ x_1 ∈ range T.D, y x * (K x x_1 - T.energies α β σ C (n + 1 + 1) x x_1 + if x = x_1 then ↑(n + 1) * g + B else 0) * y x_1
      refine T.qf_congr (fun b hb c hc => ?_) y
      --> b : ℕ;  hb : b < T.D;  c : ℕ;  hc : c < T.D
      --> ⊢ (K b c + if b = c then g else 0) - T.grow α β σ K (T.edges σ 1) b c + T.pass … b c = K b c - T.energies α β σ C (n + 1 + 1) b c + if b = c then ↑(n + 1) * g + B else 0
      have p : ∀ (G : ℕ → ℕ → ℝ) x, T.pass (fun b c => K b c - G b c + if b = c then x else 0) b c =
          T.pass K b c - T.pass G b c + x * ∑ s ∈ range T.d, ∑ a ∈ range T.D, T.A b s a * T.A c s a := fun G x => by
        --> G : ℕ → ℕ → ℝ;  x : ℝ
        --> ⊢ T.pass (fun b c => K b c - G b c + if b = c then x else 0) b c = T.pass K b c - T.pass G b c + x * ∑ s ∈ range T.d, ∑ a ∈ range T.D, T.A b s a * T.A c s a
        simp only [pass, mul_add, add_mul, mul_sub, sub_mul, sum_add_distrib, sum_sub_distrib, mul_sum, add_right_inj]
        --> ⊢ ∑ x_1 ∈ range T.d, ∑ x_2 ∈ range T.D, ∑ x_3 ∈ range T.D, (T.A b x_1 x_2 * if x_2 = x_3 then x else 0) * T.A c x_1 x_3 = ∑ x_1 ∈ range T.d, ∑ i ∈ range T.D, x * (T.A b x_1 i * T.A c x_1 i)
        exact sum_congr rfl fun s _ => sum_congr rfl fun a ha => by simp [mem_range.1 ha]; /-> s : ℕ;  x✝ : s ∈ range T.d;  a : ℕ;  ha : a ∈ range T.D  ⊢ T.A b s a * x * T.A c s a = x * (T.A b s a * T.A c s a) -/ ring
      rw [p, T.iso b hb c hc, grow_eq, energies.eq_2 _ _ _ _ _ (n + 1), T.grow_eq _ _ _ (T.energies _ _ _ _ _),
        show T.edges σ (n + 1) = T.edges σ 1 from rfl]
      --> ⊢ (K b c + if b = c then g else 0) - (T.grow α β σ 0 (T.edges σ 1) b c + T.pass K b c) + (T.pass K b c - T.pass (T.energies α β σ C (n + 1)) b c + (↑n * g + B) * if b = c then 1 else 0) = K b c - (T.grow α β σ 0 (T.edges σ 1) b c + T.pass (T.energies α β σ C (n + 1)) b c) + …
      split_ifs <;> push_cast <;> ring
  refine ⟨K 0 0 + B, fun n => ?_⟩
  --> n : ℕ  ⊢ T.energies α β σ C (n + 1) 0 0 ≤ ↑n * g + (K 0 0 + B)
  have := this n fun b => if b = 0 then 1 else 0
  --> this : 0 ≤ T.qf … fun b => if b = 0 then 1 else 0
  simp [qf, h0] at this; /-> this : 0 ≤ K 0 0 - T.energies α β σ C (n + 1) 0 0 + (↑n * g + B) -/ linarith

variable (m : ℕ → Mode V) (Ω : V)

def state : ℕ → ℕ → V
  | 0, b => (m 0).h b Ω
  | n + 1, b => ∑ s ∈ range T.d, ∑ a ∈ range T.D, T.A b s a • (m (n + 1)).h s (state n a)

def Gram (n : ℕ) (O : Module.End ℝ V) (M : ℕ → ℕ → ℝ) : Prop :=
  ∀ b < T.D, ∀ c < T.D, ⟪T.state m Ω n b, O (T.state m Ω n c)⟫ = M b c

variable {m Ω} {N : ℕ} (h1 : ‖Ω‖ = 1) (vac : ∀ i, (m i).a Ω = 0)
  (sep : ∀ i < N, ∀ j < N, i ≠ j → (m i).a ∈ (m j).free ∧ (m i).c ∈ (m j).free)
include h1 vac sep

lemma state_vac {n i} (h : n < i) (hi : i < N) (b) : (m i).a (T.state m Ω n b) = 0 := by
  induction n generalizing b with
  --> h : 0 < i  ⊢ (m i).a (T.state m Ω 0 b) = 0
  | zero => simp [state, Mode.free_h _ (sep i hi 0 (by omega) (by omega)).1, vac]
  --> ih : n < i → ∀ (b : ℕ), (m i).a (T.state m Ω n b) = 0;  h : n + 1 < i
  --> ⊢ (m i).a (T.state m Ω (n + 1) b) = 0
  | succ n ih => simp [state, Mode.free_h _ (sep i hi (n + 1) (by omega) (by omega)).1, ih (by omega)]

lemma gram_zero {P M} (h : (m 0).Has P M) : T.Gram m Ω 0 P M := fun b _ c _ => by simp [state, h Ω Ω (vac 0) (vac 0), h1]

lemma gram_two {n} (hn : n + 1 < N) {P M O X} (h : (m (n + 1)).Has P M) (hO : O ∈ (m (n + 1)).free) (hX : T.Gram m Ω n O X) :
    T.Gram m Ω (n + 1) (P * O) (T.two M X) := fun b _ c _ => by
  --> ⊢ ⟪T.state m Ω (n + 1) b, (P * O) (T.state m Ω (n + 1) c)⟫ = T.two M X b c
  have v := T.state_vac h1 vac sep n.lt_succ_self hn
  --> v : ∀ (b : ℕ), (m n.succ).a (T.state m Ω n b) = 0
  simp only [state, sum_inner, real_inner_smul_left]
  --> ⊢ ∑ x ∈ range T.d, ∑ x_1 ∈ range T.D, T.A b x x_1 * ⟪((m (n + 1)).h x) (T.state m Ω n x_1), (P * O) (∑ s ∈ range T.d, ∑ a ∈ range T.D, T.A c s a • ((m (n + 1)).h s) (T.state m Ω n a))⟫ = T.two M X b c
  refine sum_congr rfl fun s _ => sum_congr rfl fun a ha => congrArg _ ?_
  --> s : ℕ;  x✝ : s ∈ range T.d;  a : ℕ;  ha : a ∈ range T.D
  --> ⊢ ⟪((m (n + 1)).h s) (T.state m Ω n a), …⟫ = ∑ t ∈ range T.d, M s t * ∑ a' ∈ range T.D, X a a' * T.A c t a'
  simp only [map_sum, inner_sum, mul_sum]
  --> ⊢ ∑ x ∈ range T.d, ∑ i ∈ range T.D, ⟪((m (n + 1)).h s) (T.state m Ω n a), (P * O) (T.A c x i • ((m (n + 1)).h x) (T.state m Ω n i))⟫ = ∑ x ∈ range T.d, ∑ i ∈ range T.D, M s x * (X a i * T.A c x i)
  refine sum_congr rfl fun t _ => sum_congr rfl fun a' ha' => ?_
  --> t : ℕ;  x✝ : t ∈ range T.d;  a' : ℕ;  ha' : a' ∈ range T.D
  --> ⊢ ⟪((m (n + 1)).h s) (T.state m Ω n a), (P * O) (T.A c t a' • ((m (n + 1)).h t) (T.state m Ω n a'))⟫ = M s t * (X a a' * T.A c t a')
  rw [map_smul, real_inner_smul_right, Module.End.mul_apply, Mode.free_h _ hO,
    h _ _ (v a) (by rw [((Mode.mem_free _).1 hO).1, v, map_zero]), hX a (mem_range.1 ha) a' (mem_range.1 ha')]
  --> ⊢ T.A c t a' * (M s t * X a a') = M s t * (X a a' * T.A c t a')
  ring

omit h1 vac sep in
lemma two_id (M) : T.two M (fun b c => if b = c then 1 else 0) = T.one M :=
  funext₂ fun b c => sum_congr rfl fun s _ => sum_congr rfl fun a ha => by simp [mem_range.1 ha]

lemma gram_id {n} (hn : n < N) : T.Gram m Ω n 1 fun b c => if b = c then 1 else 0 := by
  induction n with
  --> hn : 0 < N  ⊢ T.Gram m Ω 0 1 fun b c => if b = c then 1 else 0
  | zero => exact T.gram_zero h1 vac sep ((m 0).has_pow 0 0 0)
  | succ n ih =>
    --> ih : n < N → T.Gram m Ω n 1 fun b c => if b = c then 1 else 0;  hn : n + 1 < N
    --> ⊢ T.Gram m Ω (n + 1) 1 fun b c => if b = c then 1 else 0
    intro b hb c hc
    --> b : ℕ;  hb : b < T.D;  c : ℕ;  hc : c < T.D
    --> ⊢ ⟪T.state m Ω (n + 1) b, 1 (T.state m Ω (n + 1) c)⟫ = (fun b c => if b = c then 1 else 0) b c
    refine (T.gram_two h1 vac sep hn ((m _).has_pow 0 0 0) (one_mem _) (ih (by omega)) b hb c hc).trans ?_
    --> ⊢ T.two (lad 0 0 0) (fun b c => if b = c then 1 else 0) b c = (fun b c => if b = c then 1 else 0) b c
    rw [two_id]
    --> ⊢ T.one (lad 0 0 0) b c = (fun b c => if b = c then 1 else 0) b c
    exact Eq.trans (sum_congr rfl fun s hs => by simp [lad, mem_range.1 hs]) (T.iso b hb c hc)

lemma gram_one {n} (hn : n + 1 < N) {P M} (h : (m (n + 1)).Has P M) : T.Gram m Ω (n + 1) P (T.one M) := by
  simpa [two_id] using T.gram_two h1 vac sep hn h (one_mem _) (T.gram_id h1 vac sep (by omega))

variable {X D : ℕ → Module.End ℝ V} (hX : ∀ i, X i = σ • (m i).c + σ • (m i).a)
  (hD : ∀ i, D i = (-1 / (2 * σ)) • (m i).c + (1 / (2 * σ)) • (m i).a)
include hX

lemma gram_edges {n} (hn : n < N) (k) : T.Gram m Ω n (X n ^ (k + 1)) (T.edges σ n k) := by
  rw [hX]
  --> ⊢ T.Gram m Ω n ((σ • (m n).c + σ • (m n).a) ^ (k + 1)) (T.edges σ n k)
  rcases n with _ | n
  --> hn : 0 < N  ⊢ T.Gram m Ω 0 ((σ • (m 0).c + σ • (m 0).a) ^ (k + 1)) (T.edges σ 0 k)
  · exact T.gram_zero h1 vac sep (Mode.has_pow _ _ _ _)
  --> hn : n + 1 < N
  --> ⊢ T.Gram m Ω (n + 1) ((σ • (m (n + 1)).c + σ • (m (n + 1)).a) ^ (k + 1)) (T.edges σ (n + 1) k)
  · exact T.gram_one h1 vac sep hn (Mode.has_pow _ _ _ _)

def bondOp (x y : Module.End ℝ V) : Module.End ℝ V :=
  (1 / 2 : ℝ) • x ^ 2 + (α / 3) • x ^ 3 + (β / 4) • x ^ 4 + (β / 4) • y ^ 4 + ∑ k ∈ range 3, (∑ l ∈ range 4, couple α β k l • x ^ l) * y ^ (k + 1)

include hD in
lemma gram_energies (C : ℝ) {n} (hn : n < N) : T.Gram m Ω n
    (∑ i ∈ range (n + 1), (-1 / 2 : ℝ) • D i ^ 2 + (C • X 0 ^ 4 + ∑ i ∈ range n, bondOp α β (X (i + 1)) (X i))) (T.energies α β σ C n) := by
  have x : ∀ i k, (m i).Has (X i ^ k) (lad σ σ k) := fun i k => hX i ▸ Mode.has_pow _ _ _ _
  have d : ∀ i, (m i).Has (D i ^ 2) (lad (-1 / (2 * σ)) (1 / (2 * σ)) 2) := fun i => hD i ▸ Mode.has_pow _ _ _ _
  induction n with
  --> hn : 0 < N
  --> ⊢ T.Gram m Ω 0 (∑ i ∈ range (0 + 1), (-1 / 2) • D i ^ 2 + (C • X 0 ^ 4 + ∑ i ∈ range 0, bondOp α β (X (i + 1)) (X i))) (T.energies α β σ C 0)
  | zero => simpa [energies] using T.gram_zero h1 vac sep (((d 0).smul (-1 / 2)).add ((x 0 4).smul C))
  | succ n ih =>
    --> ih : n < N → T.Gram m Ω n (∑ i ∈ range (n + 1), (-1 / 2) • D i ^ 2 + (C • X 0 ^ 4 + ∑ i ∈ range n, bondOp α β (X (i + 1)) (X i))) (T.energies α β σ C n)
    --> hn : n + 1 < N
    --> ⊢ T.Gram m Ω (n + 1) (∑ i ∈ range (n + 1 + 1), (-1 / 2) • D i ^ 2 + (C • X 0 ^ 4 + ∑ i ∈ range (n + 1), bondOp α β (X (i + 1)) (X i))) (T.energies α β σ C (n + 1))
    have f : ∀ i ≤ n, ∀ p q : ℝ, p • (m i).c + q • (m i).a ∈ (m (n + 1)).free := fun i hi p q =>
      have := sep i (by omega) _ hn (by omega)
      add_mem (Subalgebra.smul_mem _ this.2 _) (Subalgebra.smul_mem _ this.1 _)
    have fx : ∀ i ≤ n, ∀ k, X i ^ k ∈ (m (n + 1)).free := fun i hi k => pow_mem (hX i ▸ f i hi _ _) _
    have fs : ∀ i ≤ n, ∀ k (c : ℝ), c • X i ^ k ∈ (m (n + 1)).free := fun i hi k c => Subalgebra.smul_mem _ (fx i hi k) _
    have fO : ∑ i ∈ range (n + 1), (-1 / 2 : ℝ) • D i ^ 2 + (C • X 0 ^ 4 + ∑ i ∈ range n, bondOp α β (X (i + 1)) (X i)) ∈ (m (n + 1)).free := by
      refine add_mem (sum_mem fun i hi => Subalgebra.smul_mem _ (pow_mem (hD i ▸ f i (mem_range_succ_iff.1 hi) _ _) _) _)
        (add_mem (fs 0 (by omega) _ _) (sum_mem fun i hi => ?_))
      --> i : ℕ;  hi : i ∈ range n  ⊢ bondOp α β (X (i + 1)) (X i) ∈ (m (n + 1)).free
      rw [mem_range] at hi
      --> hi : i < n
      exact add_mem (add_mem (add_mem (add_mem (fs _ hi _ _) (fs _ hi _ _)) (fs _ hi _ _)) (fs _ hi.le _ _))
        (sum_mem fun k _ => mul_mem (sum_mem fun l _ => fs _ hi _ _) (fx _ hi.le _))
    replace ih := ih (by omega)
    --> ih : T.Gram m Ω n (∑ i ∈ range (n + 1), (-1 / 2) • D i ^ 2 + (C • X 0 ^ 4 + ∑ i ∈ range n, bondOp α β (X (i + 1)) (X i))) (T.energies α β σ C n)
    rw [sum_range_succ, sum_range_succ (f := fun i => bondOp α β _ _), ← add_assoc (C • _), add_add_add_comm]
    --> ⊢ T.Gram m Ω (n + 1) (∑ x ∈ range (n + 1), (-1 / 2) • D x ^ 2 + (C • X 0 ^ 4 + ∑ x ∈ range n, bondOp α β (X (x + 1)) (X x)) + ((-1 / 2) • D (n + 1) ^ 2 + bondOp α β (X (n + 1)) (X n))) (T.energies α β σ C (n + 1))
    generalize ∑ i ∈ range (n + 1), (-1 / 2 : ℝ) • D i ^ 2 + (C • X 0 ^ 4 + ∑ i ∈ range n, bondOp α β (X (i + 1)) (X i)) = O at *
    --> O : Module.End ℝ V;  fO : O ∈ (m (n + 1)).free;  ih : T.Gram m Ω n O (T.energies α β σ C n)
    --> ⊢ T.Gram m Ω (n + 1) (O + …) (T.energies α β σ C (n + 1))
    have e := T.gram_edges σ h1 vac sep hX (n := n) (by omega)
    --> e : ∀ (k : ℕ), T.Gram m Ω n (X n ^ (k + 1)) (T.edges σ n k)
    intro b hb c hc
    --> b : ℕ;  hb : b < T.D;  c : ℕ;  hc : c < T.D
    --> ⊢ ⟪T.state m Ω (n + 1) b, … (T.state m Ω (n + 1) c)⟫ = T.energies α β σ C (n + 1) b c
    have g1 := T.gram_one h1 vac sep hn (M := alone α β σ)
      (((((d _).smul (-1 / 2)).add ((x _ 2).smul (1 / 2))).add ((x _ 3).smul (α / 3))).add ((x _ 4).smul (β / 4))) b hb c hc
    --> g1 : ⟪T.state m Ω (n + 1) b, ((-1 / 2) • D (n + 1) ^ 2 + (1 / 2) • X (n + 1) ^ 2 + (α / 3) • X (n + 1) ^ 3 + (β / 4) • X (n + 1) ^ 4) (T.state m Ω (n + 1) c)⟫ = T.one (alone α β σ) b c
    have g2 k := T.gram_two h1 vac sep hn (Mode.Has.sum (fun l => (x _ l).smul (couple α β k l)) 4)
      (O := if k = 3 then O + (β / 4) • X n ^ (k + 1) else X n ^ (k + 1))
      (X := fun a a' => if k = 3 then T.energies α β σ C n a a' + β / 4 * T.edges σ n k a a' else T.edges σ n k a a')
      (by split_ifs; /-> k : ℕ;  h✝ : k = 3  ⊢ O + (β / 4) • X n ^ (k + 1) ∈ (m (n + 1)).free -/ exacts [add_mem fO (fs n le_rfl _ _), fx n le_rfl _])
      (fun a ha a' ha' => by split_ifs <;> simp [inner_add_right, inner_smul_right, ih a ha a' ha', e k a ha a' ha']) b hb c hc
    --> g2 : ∀ (k : ℕ), ⟪T.state m Ω (n + 1) b, ((∑ l ∈ range 4, couple α β k l • X (n + 1) ^ l) * if k = 3 then O + (β / 4) • X n ^ (k + 1) else X n ^ (k + 1)) (T.state m Ω (n + 1) c)⟫ = T.two (fun s t => ∑ l ∈ range 4, couple α β k l * lad σ σ l s t) (fun a a' => if k = 3 then T.energies α β σ C n a a' + β / 4 * T.edges σ n k a a' else T.edges σ n k a a') b c
    simp only [energies, grow, ← g1, ← g2]
    --> ⊢ … = ⟪T.state m Ω (n + 1) b, ((-1 / 2) • D (n + 1) ^ 2 + (1 / 2) • X (n + 1) ^ 2 + (α / 3) • X (n + 1) ^ 3 + (β / 4) • X (n + 1) ^ 4) (T.state m Ω (n + 1) c)⟫ + ∑ x ∈ range 4, ⟪T.state m Ω (n + 1) b, ((∑ l ∈ range 4, couple α β x l • X (n + 1) ^ l) * if x = 3 then O + (β / 4) • X n ^ (x + 1) else X n ^ (x + 1)) (T.state m Ω (n + 1) c)⟫
    rw [sum_range_succ (n := 3), show ∑ l ∈ range 4, couple α β 3 l • X (n + 1) ^ l = 1 by simp [couple]]
    --> ⊢ … = … + (∑ x ∈ range 3, … + ⟪T.state m Ω (n + 1) b, (1 * if 3 = 3 then O + (β / 4) • X n ^ (3 + 1) else X n ^ (3 + 1)) (T.state m Ω (n + 1) c)⟫)
    simp [bondOp, sum_range_succ (n := 2), sum_range_succ (n := 1), inner_add_right, inner_smul_right]; ring

end Tensor

/-- A matrix product state whose energy is at most `g` for each atom, up to a constant. -/
theorem Tensor.trial (T : Tensor) {α β σ : ℝ} (hσ : 0 < σ) (h0 : 0 < T.D) (K : ℕ → ℕ → ℝ) (g : ℝ)
    (h : ∀ y, 0 ≤ T.qf (fun b c => K b c + (if b = c then g else 0) - T.grow α β σ K (T.edges σ 1) b c) y)
    (f : ℝ → ℝ) (hf : ∀ r, f r = r ^ 2 / 2 + α * r ^ 3 / 3 + β * r ^ 4 / 4) :
    ∃ B, ∀ (n : ℕ) (V : Type) [NormedAddCommGroup V] [InnerProductSpace ℝ V] (S : Space V (n + 2)), ∃ v : V, ⟪v, v⟫ = 1 ∧
      1 / 2 * ∑ i, ⟪S.der i v, S.der i v⟫ + ⟪v, S.mul (fun x => ∑ i, f (x (finRotate _ i) - x i)) v⟫ ≤ n * g + B := by
  obtain ⟨C, hC⟩ : ∃ C, ∀ a b, f (a - b) ≤ C * a ^ 4 + C * b ^ 4 + C := by
    obtain ⟨C, hC⟩ := pol_coercive (w := fun n => if n = 4 then 24 else if n = 3 then -2 * α else 0) (by simp)
    --> C : ℝ;  hC : ∀ (y : ℝ), y * y ≤ pol (fun n => if n = 4 then 24 else if n = 3 then -2 * α else 0) y + C
    refine ⟨8 * (|β| / 4 + 1 + |C|), fun a b => ?_⟩
    --> a b : ℝ
    --> ⊢ f (a - b) ≤ 8 * (|β| / 4 + 1 + |C|) * a ^ 4 + 8 * (|β| / 4 + 1 + |C|) * b ^ 4 + 8 * (|β| / 4 + 1 + |C|)
    have := hC (a - b)
    --> this : (a - b) * (a - b) ≤ pol (fun n => if n = 4 then 24 else if n = 3 then -2 * α else 0) (a - b) + C
    simp [pol] at this
    --> this : (a - b) * (a - b) ≤ -(2 * α) / 6 * ((a - b) * (a - b) * (a - b)) + (a - b) * (a - b) * (a - b) * (a - b) + C
    have q : (a - b) ^ 4 ≤ 8 * (a ^ 4 + b ^ 4) := by nlinarith [sq_nonneg ((a + b) ^ 2), sq_nonneg ((a + b) * (a - b))]
    rw [hf]
    --> ⊢ (a - b) ^ 2 / 2 + α * (a - b) ^ 3 / 3 + β * (a - b) ^ 4 / 4 ≤ …
    linarith [mul_le_mul_of_nonneg_left q (abs_nonneg β), mul_le_mul_of_nonneg_right (le_abs_self β) (show 0 ≤ (a - b) ^ 4 by positivity),
      le_abs_self C, abs_nonneg C, abs_nonneg β, sq_nonneg (a - b), show 0 ≤ |C| * (a ^ 4 + b ^ 4) by positivity]
  obtain ⟨B, hB⟩ := T.energies_le α β σ h0 K g C h
  --> B : ℝ;  hB : ∀ (n : ℕ), T.energies α β σ C (n + 1) 0 0 ≤ ↑n * g + B
  refine ⟨B + C * T.edges σ 1 3 0 0 + C, fun n V _ _ S => ?_⟩
  --> n : ℕ;  V : Type;  x✝¹ : NormedAddCommGroup V;  x✝ : InnerProductSpace ℝ V;  S : Space V (n + 2)
  --> ⊢ ∃ v, ⟪v, v⟫ = 1 ∧ … ≤ ↑n * g + (B + C * T.edges σ 1 3 0 0 + C)
  obtain ⟨Ω, h1, hΩ, -⟩ := S.exists_vac (c := 1 / (4 * σ ^ 2)) (by positivity)
  --> Ω : V;  h1 : ‖Ω‖ = 1
  --> hΩ : ∀ (i : Fin (n + 2)), (S.der i) Ω = -(2 * (1 / (4 * σ ^ 2))) • (S.mul fun x => x i) Ω
  obtain ⟨ι, hι⟩ : ∃ ι : ℕ → Fin (n + 2), ∀ i : Fin (n + 2), ι i = i := ⟨Fin.ofNat _, by simp⟩
  let X i := S.mul fun x => x (ι i)
  let D i := S.der (ι i)
  have dx : ∀ i j v, D i (X j v) = X j (D i v) + (if ι i = ι j then 1 else 0 : ℝ) • v := fun i j v => S.ext fun y => by
    --> i j : ℕ;  v : V;  y : Fin (n + 2) → ℝ
    --> ⊢ (S.e ((D i) ((X j) v))) y = (S.e ((X j) ((D i) v) + (if ι i = ι j then 1 else 0) • v)) y
    by_cases h : ι i = ι j <;> simp [X, D, S.mul_apply (temp_coord _), S.der_mul (temp_coord _) (hasFDerivAt_apply (ι j) y), h]
  have xx : ∀ i j v, X i (X j v) = X j (X i v) := fun i j v => S.ext fun y => by simp only [X, S.mul_apply (temp_coord _)]; /-> i j : ℕ;  v : V;  y : Fin (n + 2) → ℝ  ⊢ y (ι i) * (y (ι j) * (S.e v) y) = y (ι j) * (y (ι i) * (S.e v) y) -/ ring
  have dd : ∀ i j v, D i (D j v) = D j (D i v) := fun i j v => S.der_comm _ _ _
  let m (i : ℕ) : Mode V := ⟨(1 / (2 * σ)) • X i + σ • D i, (1 / (2 * σ)) • X i - σ • D i, fun u v => by
      --> i : ℕ;  u v : V  ⊢ ⟪((1 / (2 * σ)) • X i - σ • D i) u, v⟫ = ⟪u, ((1 / (2 * σ)) • X i + σ • D i) v⟫
      simp [X, D, inner_add_right, inner_sub_left, inner_smul_left, inner_smul_right, S.der_adj, S.mul_adj (temp_coord _)]; /-> ⊢ σ⁻¹ * 2⁻¹ * ⟪(S.mul fun x => x (ι i)) u, v⟫ - σ * ⟪(S.der (ι i)) u, v⟫ = σ⁻¹ * 2⁻¹ * ⟪(S.mul fun x => x (ι i)) u, v⟫ + -(σ * ⟪(S.der (ι i)) u, v⟫) -/ ring,
    fun v => by simp [dx]; /-> i : ℕ;  v : V  ⊢ (σ⁻¹ * 2⁻¹) • ((σ⁻¹ * 2⁻¹) • (X i) ((X i) v) - σ • (X i) ((D i) v)) + σ • ((σ⁻¹ * 2⁻¹) • (X i) ((D i) v) + (σ⁻¹ * 2⁻¹) • v - σ • (D i) ((D i) v)) = (σ⁻¹ * 2⁻¹) • (σ⁻¹ * 2⁻¹) • (X i) ((X i) v) + (σ⁻¹ * 2⁻¹) • σ • (X i) ((D i) v) - (σ • (σ⁻¹ * 2⁻¹) • (X i) ((D i) v) + σ • (σ⁻¹ * 2⁻¹) • v + σ • σ • (D i) ((D i) v)) + v -/ match_scalars <;> field_simp <;> ring⟩
  have vac : ∀ i, (m i).a Ω = 0 := fun i => by
    --> i : ℕ  ⊢ (m i).a Ω = 0
    simp only [m, X, D, LinearMap.add_apply, LinearMap.smul_apply, hΩ]; match_scalars; field_simp; /-> ⊢ 4 + -2 ^ 2 = 2 * σ * 4 * 0 -/ ring
  have sep : ∀ i < n + 2, ∀ j < n + 2, i ≠ j → (m i).a ∈ (m j).free ∧ (m i).c ∈ (m j).free := fun i hi j hj ne => by
    --> i : ℕ;  hi : i < n + 2;  j : ℕ;  hj : j < n + 2;  ne : i ≠ j
    --> ⊢ (m i).a ∈ (m j).free ∧ (m i).c ∈ (m j).free
    have : ι i ≠ ι j := by rw [hι ⟨i, hi⟩, hι ⟨j, hj⟩]; /-> ⊢ ⟨i, hi⟩ ≠ ⟨j, hj⟩ -/ simpa using ne
    simp only [Mode.mem_free]
    --> ⊢ ((∀ (v : V), (m j).a ((m i).a v) = (m i).a ((m j).a v)) ∧ ∀ (v : V), (m j).c ((m i).a v) = (m i).a ((m j).c v)) ∧ (∀ (v : V), (m j).a ((m i).c v) = (m i).c ((m j).a v)) ∧ ∀ (v : V), (m j).c ((m i).c v) = (m i).c ((m j).c v)
    refine ⟨⟨?_, ?_⟩, ?_, ?_⟩ <;> intro v <;> simp [m, dx, this, this.symm, xx i j, dd i j] <;> module
  have hX : ∀ i, X i = σ • (m i).c + σ • (m i).a := fun i => by simp only [m]; /-> i : ℕ  ⊢ X i = σ • ((1 / (2 * σ)) • X i - σ • D i) + σ • ((1 / (2 * σ)) • X i + σ • D i) -/ match_scalars <;> field_simp <;> ring
  have hD : ∀ i, D i = (-1 / (2 * σ)) • (m i).c + (1 / (2 * σ)) • (m i).a := fun i => by
    --> i : ℕ  ⊢ D i = (-1 / (2 * σ)) • (m i).c + (1 / (2 * σ)) • (m i).a
    simp only [m]; /-> ⊢ D i = (-1 / (2 * σ)) • ((1 / (2 * σ)) • X i - σ • D i) + (1 / (2 * σ)) • ((1 / (2 * σ)) • X i + σ • D i) -/ match_scalars <;> field_simp <;> ring
  have a := T.gram_id h1 vac sep (n := n + 1) (by omega) 0 h0 0 h0
  --> a : ⟪T.state m Ω (n + 1) 0, 1 (T.state m Ω (n + 1) 0)⟫ = (fun b c => if b = c then 1 else 0) 0 0
  have b := T.gram_edges σ h1 vac sep hX (n := n + 1) (by omega) 3 0 h0 0 h0
  --> b : ⟪T.state m Ω (n + 1) 0, (X (n + 1) ^ (3 + 1)) (T.state m Ω (n + 1) 0)⟫ = T.edges σ (n + 1) 3 0 0
  have c := (T.gram_energies α β σ h1 vac sep hX hD C (n := n + 1) (by omega) 0 h0 0 h0).trans_le (hB n)
  --> c : ⟪T.state m Ω (n + 1) 0, (∑ i ∈ range (n + 1 + 1), (-1 / 2) • D i ^ 2 + (C • X 0 ^ 4 + ∑ i ∈ range (n + 1), bondOp α β (X (i + 1)) (X i))) (T.state m Ω (n + 1) 0)⟫ ≤ ↑n * g + B
  generalize T.state m Ω (n + 1) 0 = v at a b c
  --> v : V;  a : ⟪v, 1 v⟫ = (fun b c => if b = c then 1 else 0) 0 0
  --> b : ⟪v, (X (n + 1) ^ (3 + 1)) v⟫ = T.edges σ (n + 1) 3 0 0;  c : ⟪v, … v⟫ ≤ ↑n * g + B
  simp only [Module.End.one_apply, if_true] at a
  --> a : ⟪v, v⟫ = 1
  refine ⟨v, a, ?_⟩
  --> ⊢ 1 / 2 * ∑ i, ⟪(S.der i) v, (S.der i) v⟫ + ⟪v, (S.mul fun x => ∑ i, f (x ((finRotate (n + 2)) i) - x i)) v⟫ ≤ ↑n * g + (B + C * T.edges σ 1 3 0 0 + C)
  have kin : ⟪v, (∑ i ∈ range (n + 1 + 1), (-1 / 2 : ℝ) • D i ^ 2) v⟫ = 1 / 2 * ∑ i, ⟪S.der i v, S.der i v⟫ := by
    rw [sum_range, LinearMap.sum_apply, inner_sum, mul_sum]
    --> ⊢ ∑ i, ⟪v, ((-1 / 2) • D ↑i ^ 2) v⟫ = ∑ i, 1 / 2 * ⟪(S.der i) v, (S.der i) v⟫
    refine sum_congr rfl fun i _ => ?_
    --> i : Fin (n + 1 + 1);  x✝ : i ∈ univ
    --> ⊢ ⟪v, ((-1 / 2) • D ↑i ^ 2) v⟫ = 1 / 2 * ⟪(S.der i) v, (S.der i) v⟫
    simp only [D, hι, sq, LinearMap.smul_apply, Module.End.mul_apply, real_inner_smul_right]
    --> ⊢ -1 / 2 * ⟪v, (S.der i) ((S.der i) v)⟫ = 1 / 2 * ⟪(S.der i) v, (S.der i) v⟫
    rw [S.der_adj]; /-> ⊢ -1 / 2 * -⟪(S.der i) v, (S.der i) v⟫ = 1 / 2 * ⟪(S.der i) v, (S.der i) v⟫ -/ ring
  have pw : ∀ i k v x, S.e ((X i ^ k) v) x = x (ι i) ^ k * S.e v x := fun i k v x => by
    --> b : ⟪v✝, (X (n + 1) ^ (3 + 1)) v✝⟫ = T.edges σ (n + 1) 3 0 0;  c : ⟪v✝, … v✝⟫ ≤ ↑n * g + B
    --> a : ⟪v✝, v✝⟫ = 1
    --> kin : ⟪v✝, (∑ i ∈ range (n + 1 + 1), (-1 / 2) • D i ^ 2) v✝⟫ = 1 / 2 * ∑ i, ⟪(S.der i) v✝, (S.der i) v✝⟫
    --> i k : ℕ;  x : Fin (n + 2) → ℝ  ⊢ (S.e ((X i ^ k) v)) x = x (ι i) ^ k * (S.e v) x
    induction k with
    --> ⊢ (S.e ((X i ^ 0) v)) x = x (ι i) ^ 0 * (S.e v) x
    | zero => simp
    --> h : (S.e ((X i ^ k) v)) x = x (ι i) ^ k * (S.e v) x
    --> ⊢ (S.e ((X i ^ (k + 1)) v)) x = x (ι i) ^ (k + 1) * (S.e v) x
    | succ k h => rw [pow_succ', Module.End.mul_apply, S.mul_apply (temp_coord _), h]; /-> ⊢ x (ι i) * (x (ι i) ^ k * (S.e v) x) = x (ι i) ^ (k + 1) * (S.e v) x -/ ring
  have bd : ∀ i j x, S.e (bondOp α β (X i) (X j) v) x = f (x (ι i) - x (ι j)) * S.e v x := fun i j x => by
    --> i j : ℕ;  x : Fin (n + 2) → ℝ
    --> ⊢ (S.e ((bondOp α β (X i) (X j)) v)) x = f (x (ι i) - x (ι j)) * (S.e v) x
    simp [bondOp, pw]; simp [sum_range_succ, couple, hf, Nat.choose]; ring
  have pot : ⟪v, S.mul (fun x => ∑ i, f (x (finRotate _ i) - x i)) v⟫ ≤
      ⟪v, (C • X 0 ^ 4 + ∑ i ∈ range (n + 1), bondOp α β (X (i + 1)) (X i)) v + C • (X (n + 1) ^ 4) v + C • v⟫ := by
    rw [S.inner, S.inner]
    --> ⊢ ∫ (x : Fin (n + 2) → ℝ), (S.e v) x * (S.e (… v)) x ≤ ∫ (x : Fin (n + 2) → ℝ), (S.e v) x * (S.e (… + C • v)) x
    refine integral_mono (S.int _ _) (S.int _ _) fun x => ?_
    --> x : Fin (n + 2) → ℝ
    --> ⊢ (S.e v) x * (S.e ((S.mul fun x => ∑ i, f (x ((finRotate (n + 2)) i) - x i)) v)) x ≤ (S.e v) x * (S.e ((C • X 0 ^ 4 + ∑ i ∈ range (n + 1), bondOp α β (X (i + 1)) (X i)) v + C • (X (n + 1) ^ 4) v + C • v)) x
    have := mul_le_mul_of_nonneg_right (hC (x (ι 0)) (x (ι (n + 1)))) (sq_nonneg (S.e v x))
    --> this : f (x (ι 0) - x (ι (n + 1))) * (S.e v) x ^ 2 ≤ (C * x (ι 0) ^ 4 + C * x (ι (n + 1)) ^ 4 + C) * (S.e v) x ^ 2
    have e : ∑ i, f (x (finRotate _ i) - x i) = ∑ i ∈ range (n + 1), f (x (ι (i + 1)) - x (ι i)) + f (x (ι 0) - x (ι (n + 1))) := by
      rw [Fin.sum_univ_castSucc, sum_range, show ι 0 = 0 from hι 0, show ι (n + 1) = _ from hι (Fin.last _)]
      --> ⊢ ∑ i, f (x ((finRotate (n + 2)) i.castSucc) - x i.castSucc) + f (x ((finRotate (n + 2)) (Fin.last (n + 1))) - x (Fin.last (n + 1))) = ∑ i, f (x (ι (↑i + 1)) - x (ι ↑i)) + f (x 0 - x (Fin.last (n + 1)))
      simp [show ∀ i : Fin (n + 1), ι (i + 1) = i.succ from fun i => hι i.succ, show ∀ i : Fin (n + 1), ι i = i.castSucc from fun i => hι i.castSucc]
    --> e : ∑ i, f (x ((finRotate (n + 2)) i) - x i) = ∑ i ∈ range (n + 1), f (x (ι (i + 1)) - x (ι i)) + f (x (ι 0) - x (ι (n + 1)))
    beta_reduce
    rw [S.mul_apply (by simp only [hf, div_eq_mul_inv]; fun_prop), e]
    --> ⊢ (S.e v) x * ((∑ i ∈ range (n + 1), f (x (ι (i + 1)) - x (ι i)) + f (x (ι 0) - x (ι (n + 1)))) * (S.e v) x) ≤ …
    simp [pw, bd, ← sum_mul]; /-> ⊢ … ≤ (S.e v) x * (C * (x (ι 0) ^ 4 * (S.e v) x) + (∑ i ∈ range (n + 1), f (x (ι (i + 1)) - x (ι i))) * (S.e v) x + C * (x (ι (n + 1)) ^ 4 * (S.e v) x) + C * (S.e v) x) -/ linarith
  --> pot : ⟪v, (S.mul fun x => ∑ i, f (x ((finRotate (n + 2)) i) - x i)) v⟫ ≤ ⟪v, (C • X 0 ^ 4 + ∑ i ∈ range (n + 1), bondOp α β (X (i + 1)) (X i)) v + C • (X (n + 1) ^ 4) v + C • v⟫
  rw [inner_add_right, inner_add_right, real_inner_smul_right, real_inner_smul_right, a, b, show T.edges σ (n + 1) = T.edges σ 1 from rfl] at pot
  --> pot : … ≤ ⟪v, …⟫ + C * T.edges σ 1 3 0 0 + C * 1
  rw [LinearMap.add_apply, inner_add_right, kin] at c
  --> c : 1 / 2 * ∑ i, ⟪(S.der i) v, (S.der i) v⟫ + ⟪v, … v⟫ ≤ ↑n * g + B
  linarith

end FPUT
end

/-! # The upper bound -/
noncomputable section
namespace FPUT
open Finset Numerics MeasureTheory
open scoped RealInnerProductSpace
set_option maxHeartbeats 1000000

lemma tensor_iso (pos : ∀ i < bond, 0 < chol i i) :
    ∀ b < bond, ∀ c < bond, ∑ s ∈ range levels, ∑ a ∈ range bond, tensor b s a * tensor c s a = if b = c then 1 else 0 := by
  have zero : ∀ i j, i < j → chol i j = 0 := fun i j h => by rw [chol, if_neg (by omega), if_neg (by omega)]
  have cut : ∀ j < bond, ∀ f : ℕ → ℝ, ∑ k : Fin bond, f k * chol j k = ∑ k ∈ range j, f k * chol j k + f j * chol j j := fun j hj f => by
    --> j : ℕ;  hj : j < bond;  f : ℕ → ℝ
    --> ⊢ ∑ k, f ↑k * chol j ↑k = ∑ k ∈ range j, f k * chol j k + f j * chol j j
    rw [← sum_range fun k => f k * chol j k, ← sum_range_succ, ← sum_subset (range_subset_range.2 hj) fun k _ h => by
      --> k : ℕ;  x✝ : k ∈ range bond;  h : k ∉ range j.succ  ⊢ f k * chol j k = 0
      rw [zero j k (by simpa using h), mul_zero]]
  let L : Matrix (Fin bond) (Fin bond) ℝ := .of fun i j => chol i j
  let T : Matrix (Fin levels × Fin bond) (Fin bond) ℝ := .of fun p b => tensor b p.1 p.2
  let R : Matrix (Fin levels × Fin bond) (Fin bond) ℝ := .of fun p b => rough b p.1 p.2
  have e1 : T * L.transpose = R := by
    let U : Matrix (Fin bond) (Fin bond) ℝ := .of fun c b => Numerics.inverse b c
    have : U * L.transpose = 1 := by
      ext c b
      --> c b : Fin bond  ⊢ (U * L.transpose) c b = 1 c b
      refine (cut b b.2 fun k => Numerics.inverse k c).trans ?_
      --> ⊢ ∑ k ∈ range ↑b, inverse k ↑c * chol (↑b) k + inverse ↑b ↑c * chol ↑b ↑b = 1 c b
      rw [Numerics.inverse.eq_1 b, div_mul_cancel₀ _ (pos b b.2).ne']; /-> ⊢ … + ((if ↑b = ↑c then 1 else 0) - ∑ k ∈ range ↑b, chol (↑b) k * inverse k ↑c) = 1 c b -/ simp [Matrix.one_apply, Fin.ext_iff, eq_comm, mul_comm]
    rw [show T = R * U from funext₂ fun p b => sum_range _, Matrix.mul_assoc, this, Matrix.mul_one]
  have e2 : L * L.transpose = R.transpose * R := by
    have : ∀ i j : Fin bond, j ≤ i → ∑ k : Fin bond, chol i k * chol j k = ∑ p, R p i * R p j := fun i j h => by
      --> i j : Fin bond;  h : j ≤ i  ⊢ ∑ k, chol ↑i ↑k * chol ↑j ↑k = ∑ p, R p i * R p j
      have o : overlap i j = ∑ p, R p i * R p j := by simp [overlap, h, R, sum_range, Fintype.sum_prod_type]
      rw [cut j j.2, ← o]
      --> ⊢ ∑ k ∈ range ↑j, chol (↑i) k * chol (↑j) k + chol ↑i ↑j * chol ↑j ↑j = overlap ↑i ↑j
      rcases h.eq_or_lt with rfl | h
      --> h : j ≤ j;  o : overlap ↑j ↑j = ∑ p, R p j * R p j
      --> ⊢ ∑ k ∈ range ↑j, chol (↑j) k * chol (↑j) k + chol ↑j ↑j * chol ↑j ↑j = overlap ↑j ↑j
      · have p := pos j j.2
        --> p : 0 < chol ↑j ↑j
        rw [chol.eq_1 j j, if_neg (lt_irrefl _), if_pos rfl] at p ⊢
        --> p : 0 < √(overlap ↑j ↑j - ∑ k ∈ range ↑j, chol (↑j) k * chol (↑j) k)
        --> ⊢ … + √(overlap ↑j ↑j - ∑ k ∈ range ↑j, chol (↑j) k * chol (↑j) k) * √(overlap ↑j ↑j - ∑ k ∈ range ↑j, chol (↑j) k * chol (↑j) k) = overlap ↑j ↑j
        rw [Real.mul_self_sqrt (Real.sqrt_pos.1 p).le]; /-> ⊢ … + … = overlap ↑j ↑j -/ ring
      --> h : j < i
      · rw [chol.eq_1 i j, if_pos (show (j : ℕ) < i from h), div_mul_cancel₀ _ (pos j j.2).ne']; /-> ⊢ … + (overlap ↑i ↑j - ∑ k ∈ range ↑j, chol (↑i) k * chol (↑j) k) = overlap ↑i ↑j -/ ring
    ext i j
    --> i j : Fin bond  ⊢ (L * L.transpose) i j = (R.transpose * R) i j
    simp only [Matrix.mul_apply, Matrix.transpose_apply]
    --> ⊢ ∑ j_1, L i j_1 * L j j_1 = ∑ j_1, R j_1 i * R j_1 j
    rcases le_total j i with h | h
    --> h : j ≤ i
    · exact this i j h
    --> h : i ≤ j
    · simpa only [L, Matrix.of_apply, mul_comm] using this j i h
  have u : IsUnit L := by
    rw [Matrix.isUnit_iff_isUnit_det, Matrix.det_of_isLowerTriangular L fun i j h => zero i j h]
    --> ⊢ IsUnit (∏ i, L i i)
    exact (prod_pos fun (i : Fin bond) _ => pos i i.2).ne'.isUnit
  have : T.transpose * T = 1 := u.mul_left_cancel (((Matrix.isUnit_transpose L).2 u).mul_right_cancel (by
    --> ⊢ L * (T.transpose * T) * L.transpose = L * 1 * L.transpose
    rw [mul_one, e2, ← e1]; /-> ⊢ L * (T.transpose * T) * L.transpose = (T * L.transpose).transpose * (T * L.transpose) -/ simp [Matrix.mul_assoc]))
  intro b hb c hc
  --> b : ℕ;  hb : b < bond;  c : ℕ;  hc : c < bond
  simpa [Matrix.mul_apply, Matrix.one_apply, T, sum_range, Fintype.sum_prod_type] using congrFun₂ this ⟨b, hb⟩ ⟨c, hc⟩

lemma ladder_eq (p q k) : ladder p q k = lad p q k := by
  induction k with
  --> ⊢ ladder p q 0 = lad p q 0
  | zero => ext s t; rw [ladder]; /-> s t : ℕ  ⊢ (if 0 = 0 then if s = t then 1 else 0 else p * √(↑t + 1) * ladder p q (0 - 1) s (t + 1) + q * √↑t * ladder p q (0 - 1) s (t - 1)) = lad p q 0 s t -/ simp [lad]
  --> h : ladder p q k = lad p q k  ⊢ ladder p q (k + 1) = lad p q (k + 1)
  | succ k h => ext s t; rw [ladder]; /-> s t : ℕ  ⊢ (if k + 1 = 0 then if s = t then 1 else 0 else p * √(↑t + 1) * ladder p q (k + 1 - 1) s (t + 1) + q * √↑t * ladder p q (k + 1 - 1) s (t - 1)) = lad p q (k + 1) s t -/ simp [lad, h]

theorem upper_bound (F : Facts) {u : ℝ} (hu : upper ≤ u) : ¬Claim u := by
  obtain ⟨-, -, -, -, -, -, -, -, -, -, -, -, -, -, -, -, -, ⟨b0, w0, pos⟩, hp, lt, -⟩ := F
  --> b0 : 0 < bond;  w0 : 0 < width;  pos : ∀ i < bond, 0 < chol i i
  --> hp : psd bond fun b c => (boundary b c + if b = c then gain else 0) - grown b c;  lt : gain < upper
  let T : Tensor := ⟨levels, bond, tensor, tensor_iso pos⟩
  have e : ∀ b c, T.grow alpha beta width boundary (T.edges width 1) b c = grown b c := fun b c => by
    --> b c : ℕ  ⊢ T.grow alpha beta width boundary (T.edges width 1) b c = grown b c
    have e1 : T.edges width 1 = edge := by ext k a b; simp only [edge, displaced, position, ladder_eq]; /-> k a : ℕ  ⊢ T.edges width 1 k a b = ∑ x ∈ range levels, ∑ x_1 ∈ range bond, tensor a x x_1 * ∑ x_2 ∈ range levels, lad width width (k + 1) x x_2 * tensor b x_2 x_1 -/ rfl
    have e2 : alone alpha beta width = own := by ext s t; simp only [own, position, ladder_eq]; /-> s t : ℕ  ⊢ alone alpha beta width s t = -1 / 2 * lad (-1 / (2 * width)) (1 / (2 * width)) 2 s t + 1 / 2 * lad width width 2 s t + alpha / 3 * lad width width 3 s t + beta / 4 * lad width width 4 s t -/ rfl
    have e3 : ∀ k s t, ∑ l ∈ range 4, couple alpha beta k l * lad width width l s t = site k s t := fun k s t => by
      --> k s t : ℕ  ⊢ ∑ l ∈ range 4, couple alpha beta k l * lad width width l s t = site k s t
      simp only [site, position, ladder_eq]; /-> ⊢ … = ∑ x ∈ range 4, coupling k x * lad width width x s t -/ rfl
    simp only [Tensor.grow, e1, e2, e3, Tensor.one, Tensor.two, grown, applied, mul_add, sum_add_distrib]
    refine congrArg₂ _ rfl ?_
    --> ⊢ ∑ k ∈ range 4, ∑ x ∈ range T.d, ∑ x_1 ∈ range T.D, T.A b x x_1 * ∑ x_2 ∈ range T.d, site k x x_2 * ∑ x ∈ range T.D, (if k = 3 then boundary x_1 x + beta / 4 * edge k x_1 x else edge k x_1 x) * T.A c x_2 x = ∑ x ∈ range levels, ∑ x_1 ∈ range bond, tensor b x x_1 * ∑ k ∈ range 4, ∑ t ∈ range levels, site k x t * carried c k t x_1
    rw [sum_comm]; refine sum_congr rfl fun s _ => ?_
    --> s : ℕ;  x✝ : s ∈ range levels
    --> ⊢ ∑ x ∈ range 4, ∑ x_1 ∈ range T.D, T.A b s x_1 * ∑ x_2 ∈ range T.d, site x s x_2 * ∑ x_3 ∈ range T.D, (if x = 3 then boundary x_1 x_3 + beta / 4 * edge x x_1 x_3 else edge x x_1 x_3) * T.A c x_2 x_3 = ∑ x ∈ range bond, tensor b s x * ∑ k ∈ range 4, ∑ t ∈ range levels, site k s t * carried c k t x
    rw [sum_comm]; refine sum_congr rfl fun a _ => ?_
    --> a : ℕ;  x✝ : a ∈ range bond
    --> ⊢ ∑ x ∈ range 4, T.A b s a * ∑ x_1 ∈ range T.d, site x s x_1 * ∑ x_2 ∈ range T.D, (if x = 3 then boundary a x_2 + beta / 4 * edge x a x_2 else edge x a x_2) * T.A c x_1 x_2 = tensor b s a * ∑ k ∈ range 4, ∑ t ∈ range levels, site k s t * carried c k t a
    rw [← mul_sum]; /-> ⊢ T.A b s a * ∑ i ∈ range 4, ∑ x ∈ range T.d, site i s x * ∑ x_1 ∈ range T.D, (if i = 3 then boundary a x_1 + beta / 4 * edge i a x_1 else edge i a x_1) * T.A c x x_1 = … -/ rfl
  obtain ⟨B, hB⟩ := T.trial w0 b0 boundary gain (fun y => by simp only [e]; exact hp y) spring spring_eq
  --> B : ℝ
  --> hB : ∀ (n : ℕ) (V : Type) [inst : NormedAddCommGroup V] [inst_1 : InnerProductSpace ℝ V] (S : Space V (n + 2)), ∃ v, ⟪v, v⟫ = 1 ∧ 1 / 2 * ∑ i, ⟪(S.der i) v, (S.der i) v⟫ + ⟪v, (S.mul fun x => ∑ i, spring (x ((finRotate (n + 2)) i) - x i)) v⟫ ≤ ↑n * gain + B
  intro claim
  --> claim : Claim u  ⊢ False
  obtain ⟨n, h, big⟩ := (((Filter.tendsto_add_atTop_nat 2).eventually claim).and
    (tendsto_natCast_atTop_atTop.eventually_gt_atTop ((B - 2 * u) / (u - gain)))).exists
  --> n : ℕ
  --> h : ∀ (ψ : (Fin (n + 2) → ℝ) → ℝ), IsState (n + 2) ψ → ↑(n + 2) * u ≤ kinetic ψ + ∫ (x : Fin (n + 2) → ℝ), potential x * ψ x ^ 2
  --> big : (B - 2 * u) / (u - gain) < ↑n
  obtain ⟨V, _, _, ⟨S⟩⟩ := exists_space (n + 2)
  --> V : Type;  w✝¹ : NormedAddCommGroup V;  w✝ : InnerProductSpace ℝ V;  S : Space V (n + 2)
  obtain ⟨v, h1, hv⟩ := hB n V S
  --> v : V;  h1 : ⟪v, v⟫ = 1
  --> hv : 1 / 2 * ∑ i, ⟪(S.der i) v, (S.der i) v⟫ + ⟪v, (S.mul fun x => ∑ i, spring (x ((finRotate (n + 2)) i) - x i)) v⟫ ≤ ↑n * gain + B
  have := (S.cutoff (temp_potential _) ((n + 2 : ℕ) * u) (fun v hv => by
    --> h1 : ⟪v✝, v✝⟫ = 1
    --> hv✝ : 1 / 2 * ∑ i, ⟪(S.der i) v✝, (S.der i) v✝⟫ + ⟪v✝, (S.mul fun x => ∑ i, spring (x ((finRotate (n + 2)) i) - x i)) v✝⟫ ≤ ↑n * gain + B
    --> hv : HasCompactSupport ⇑(S.e v)
    --> ⊢ ↑(n + 2) * u * ⟪v, v⟫ ≤ 1 / 2 * ∑ i, ⟪(S.der i) v, (S.der i) v⟫ + ⟪v, (S.mul potential) v⟫
    by_cases h0 : v = 0
    --> h0 : v = 0
    · simp [h0]
    --> h0 : ¬v = 0
    have hp : 0 < ‖v‖ := norm_pos_iff.2 h0
    have := h (S.e (‖v‖⁻¹ • v)) ⟨(S.e _).smooth _, by rw [map_smul]; exact hv.mul_left (f := fun _ => ‖v‖⁻¹), by
      --> ⊢ ∫ (x : Fin (n + 2) → ℝ), (S.e (‖v‖⁻¹ • v)) x ^ 2 = 1
      simp only [sq, ← S.inner]; /-> ⊢ ⟪‖v‖⁻¹ • v, ‖v‖⁻¹ • v⟫ = 1 -/ simp [norm_smul, hp.ne']⟩
    --> this : ↑(n + 2) * u ≤ kinetic ⇑(S.e (‖v‖⁻¹ • v)) + ∫ (x : Fin (n + 2) → ℝ), potential x * (S.e (‖v‖⁻¹ • v)) x ^ 2
    refine (mul_le_mul_of_nonneg_right this real_inner_self_nonneg).trans_eq ?_
    --> ⊢ (kinetic ⇑(S.e (‖v‖⁻¹ • v)) + ∫ (x : Fin (n + 2) → ℝ), potential x * (S.e (‖v‖⁻¹ • v)) x ^ 2) * ⟪v, v⟫ = …
    rw [S.energy_eq, real_inner_self_eq_norm_sq v]
    --> ⊢ (1 / 2 * ∑ i, ⟪(S.der i) (‖v‖⁻¹ • v), (S.der i) (‖v‖⁻¹ • v)⟫ + ⟪‖v‖⁻¹ • v, (S.mul potential) (‖v‖⁻¹ • v)⟫) * ‖v‖ ^ 2 = …
    simp only [map_smul, real_inner_smul_left, real_inner_smul_right, ← mul_sum]; field_simp) v).trans hv
  --> this : ↑(n + 2) * u * ⟪v, v⟫ ≤ ↑n * gain + B
  rw [div_lt_iff₀ (by linarith)] at big
  --> big : B - 2 * u < ↑n * (u - gain)
  rw [h1] at this; push_cast at this; /-> this : (↑n + 2) * u * 1 ≤ ↑n * gain + B -/ linarith

end FPUT
end

theorem main : Facts → Claim (1.079586443127) ∧ ¬Claim (1.079587355391) :=
  fun F => ⟨FPUT.lower_bound F (by norm_num [Numerics.lower]), FPUT.upper_bound F (by norm_num [Numerics.upper])⟩
```
